# A pyramidal quantum dot: bounds proved in Lean

## Problem

I want a rigorous lower bound on the ground-state energy of an electron in a pyramidal quantum dot with hard walls. The pyramid has a square base of side 1, and its apex is 0.5 above the base's centre, so its faces slope at 45 degrees. That shape is a common model of the dots that form by themselves when one semiconductor is grown on another. The Hamiltonian is −∇², in units where ħ²/2m = 1. The known value, from my own calculation in a polynomial basis, is 136.99947584.

Please use the nonconforming finite elements of Crouzeix and Raviart, from which Carstensen and Gedicke, and also Liu, have derived guaranteed lower bounds on eigenvalues, and give the tightest bound that you can get from them.

## Result

The exact value is 136.9994758418538686857669998460334198311098600554639670556637975331188572224405… The proved lower and upper bounds agree to 259 decimal places. The bounds differ by 1.5e-264 of the upper one. The known value quoted above is only approximate. The proof may go beyond the method asked for, which alone could give a much weaker bound.

## The claim in Lean 4

```lean
import Mathlib

open MeasureTheory

abbrev Space := EuclideanSpace ℝ (Fin 3)

/-- The height of the apex above the base. -/
noncomputable def height : ℝ := 0.5

/-- The square of the gradient of `ψ` at `x`. -/
noncomputable def gradSq (ψ : Space → ℝ) (x : Space) : ℝ :=
  ∑ k, fderiv ℝ ψ x (EuclideanSpace.single k 1) ^ 2

/-- `ψ` is a smooth wavefunction that vanishes outside `region` and near its walls. -/
def IsState (region : Set Space) (ψ : Space → ℝ) : Prop :=
  ContDiff ℝ (⊤ : ℕ∞) ψ ∧ HasCompactSupport ψ ∧ tsupport ψ ⊆ region

/-- A pyramid on a square base of side 1. -/
def pyramid : Set Space :=
  {x | 0 < x 2 ∧ x 2 < height * (1 - 2 * max |x 0| |x 1|)}

/-- Every state has energy at least `bound`. -/
def Claim (bound : ℝ) : Prop :=
  ∀ ψ, IsState pyramid ψ → bound * ∫ x, ψ x ^ 2 ≤ ∫ x, gradSq ψ x
```

## Numerical facts

These assertions were checked in ball arithmetic. The proof assumes them, as the proposition `Facts` about exact real numbers, with their definitions in the namespace `Numerics`. A body of `...` stands for an array in the certificate.

```python
# Written by solver/run.sh. See solver/README.md for the argument.
bits = 1024
hgt = 1 / 2
lower = 136.999475841853868685766999846033419831109860055463967055663797533118857222440522202079396174181090504347014296992199993945933804714094896925361879302447614610097137051249586584979861832123767132580057697127367235167463080358834655037140956784695782589463910555939973169
upper = 136.999475841853868685766999846033419831109860055463967055663797533118857222440522202079396174181090504347014296992199993945933804714094896925361879302447614610097137051249586584979861832123767132580057697127367235167463080358834655037140956784695782589463910555940183830

# The coordinates are (1 - z/h, 2x, 2y), in which one eighth of the pyramid is 0 < X2 < X1 < X0 < 1.
@table(3)
def weight(c: Nat) -> Real:
    return 1 / hgt ** 2 if c == 0 else 4

# ---- 1. Crouzeix-Raviart elements: the second discrete eigenvalue is at least Lam, so the true one is at least rho.

def cells() -> Nat: ...
def faces() -> Nat: ...
def Lam() -> Real: ...
def mu() -> Real: ...
def rho() -> Real: ...
def dof(e: Nat, f: Nat) -> Nat: ...
def corner(i: Nat, r: Nat, c: Nat) -> Nat: ...
def place(e: Nat, f: Nat) -> Nat: ...
def elem(i: Nat, t: Nat) -> Nat: ...
def side(i: Nat, t: Nat) -> Nat: ...
def count(i: Nat) -> Nat: ...
def rowStart(i: Nat) -> Nat: ...
def column(q: Nat) -> Nat: ...
def entry(q: Nat) -> Real: ...
def pivot(r: Nat) -> Real: ...
def negative() -> Nat: ...
def slack() -> Real: ...

assert 0 < cells() and 0 < Lam() and 0 < mu() and rho() * (Lam() + mu()) <= Lam() * mu()
assert all(0.22 * mu() <= real(cells()) ** 2 * weight(c) for c in range(3))

def rank(e: Nat, c: Nat) -> Nat:
    return (e % 6 // 2 + c * (1 + e % 6 % 2)) % 3
def axis(e: Nat, r: Nat) -> Nat:
    return (r + 3 - e % 6 // 2) * (1 + e % 6 % 2) % 3
def cell(e: Nat, c: Nat) -> Nat:
    return e // 6 // cells() ** c % cells()
def vertex(e: Nat, r: Nat, c: Nat) -> Nat:
    return cell(e, c) + (1 if rank(e, c) < r else 0)
def skip(f: Nat, r: Nat) -> Nat:
    return r if r < f else r + 1

# Each face of each element is either the triangle that its unknown names, or lies on a hard wall.
assert all(
    (all(corner(dof(e, f), r, c) == vertex(e, skip(f, r), c) for r in range(3) for c in range(3)) if dof(e, f) < faces()
     else sum(0 if vertex(e, skip(f, r), 0) == cells() else 1 for r in range(3)) == 0
     or sum(0 if vertex(e, skip(f, r), 0) == vertex(e, skip(f, r), 1) else 1 for r in range(3)) == 0)
    if 3 * cell(e, 1) + rank(e, 0) < 3 * cell(e, 0) + rank(e, 1) and 3 * cell(e, 2) + rank(e, 1) < 3 * cell(e, 1) + rank(e, 2)
    else faces() <= dof(e, f)
    for e in range(6 * cells() ** 3) for f in range(4))
assert all(elem(i, t) < 6 * cells() ** 3 and side(i, t) < 4 and dof(elem(i, t), side(i, t)) == i and place(elem(i, t), side(i, t)) == t
           for i in range(faces()) for t in range(count(i)))
assert all(faces() <= dof(e, f)
           or place(e, f) < count(dof(e, f)) and elem(dof(e, f), place(e, f)) == e and side(dof(e, f), place(e, f)) == f
           for e in range(6 * cells() ** 3) for f in range(4))

def step(r: Nat, p: Nat) -> Real:
    return 1 if p == r else -1 if p == r + 1 else 0
def element(e: Nat, p: Nat, q: Nat) -> Real:
    stiffness = 1.5 * sum(real(cells()) ** 2 * weight(axis(e, r)) * step(r, p) * step(r, q) for r in range(3))
    return stiffness - Lam() * (8 if p == q else -1) / 120
def rowLen(i: Nat) -> Nat:
    return rowStart(i + 1) - rowStart(i)

# The sum of the errors in row i of (stiffness - Lam * mass - faces * slack) = L D L^T.
def rowError(i: Nat) -> Real:
    @table(faces())
    def hits(r: Nat) -> Nat:
        return sum(1 if column(rowStart(i) + t) == r else 0 for t in range(rowLen(i)))
    @table(faces())
    def dense(r: Nat) -> Real:
        return 0 if hits(r) == 0 else pivot(r) * sum(entry(rowStart(i) + t) if column(rowStart(i) + t) == r else 0 for t in range(rowLen(i)))
    return sum(abs(
        sum(element(elem(i, t), side(i, t), q) if dof(elem(i, t), q) == j else 0 for t in range(count(i)) for q in range(4))
        - (faces() * slack() if i == j else 0)
        - (0 if sum(hits(column(rowStart(j) + u)) for u in range(rowLen(j))) == 0
           else sum(entry(rowStart(j) + u) * dense(column(rowStart(j) + u)) for u in range(rowLen(j))))) for j in range(faces()))

assert all(column(rowStart(i) + t) < faces() for i in range(faces()) for t in range(rowLen(i)))
assert all(r == negative() or 0 < pivot(r) for r in range(faces()))
assert all(rowError(i) <= slack() for i in range(faces()))

# ---- 2. Orthogonal functions of one variable, each with the value 1 at 1.
# On patch t they are sums of a^alpha(t, i). In direction d = 0 they are sums of s^(beta + j), and in direction 1 of theta^k.

def n() -> Nat: ...
def m() -> Nat: ...
def beta() -> Real: ...
def alphaPart(t: Nat, i: Nat, q: Nat) -> Real: ...
def basis(d: Nat, p: Nat, q: Nat) -> Real: ...

@table(2, n())
def alpha(t: Nat, i: Nat) -> Real:
    return sum(alphaPart(t, i, q) for q in range(12))
@table(2, n())
def node(t: Nat, i: Nat) -> Real:
    return alpha(t, i) + 0.5

assert 0 < n() and 1 < m() and 1 < beta()
assert all(1 < alpha(t, i) and all(alpha(t, j) != alpha(t, i) for j in range(i)) for t in range(2) for i in range(n()))

# The integral of a^(2 r - 2) times the radial functions p and q.
@table(25, 2, n(), n())
def gram(r: Nat, t: Nat, p: Nat, q: Nat) -> Real:
    d = 2 * real(r) - 2
    return ((0 if p == 0 else (node(t, q) - node(t, p - 1) + d) * gram(r, t, p - 1, q))
            + (0 if q == 0 else (node(t, p) - node(t, q - 1) + d) * gram(r, t, p, q - 1))
            + ((1 if q == 0 else 0.0) if p == 0 else 0 if q == 0 else (node(t, p - 1) + node(t, q - 1) - d) * gram(r, t, p - 1, q - 1))
            ) / (node(t, p) + node(t, q) + d)

def up(x: Real, p: Nat) -> Real:
    return (real(p) + 1) * (x + p) / ((x + 2 * real(p)) * (x + 2 * real(p) + 1))
def down(x: Real, p: Nat) -> Real:
    return 0 if p == 0 else p * (x + p - 1) / ((x + 2 * real(p)) * (x + 2 * real(p) - 1))
# Multiplication by s or theta.
@table(2, m(), m())
def times(d: Nat, p: Nat, q: Nat) -> Real:
    x = 2 * beta() - 2 if d == 0 else 1
    return up(x, q) if p == q + 1 else 1 - up(x, q) - down(x, q) if p == q else down(x, q) if p + 1 == q else 0
# The derivative s d/ds or d/dtheta.
@table(2, m(), m())
def slope(d: Nat, p: Nat, q: Nat) -> Real:
    return ((beta() + q if p == q else 2 * (beta() + p - 1) if p < q else 0) if d == 0
            else 4 * real(p) + 2 if p < q and (p + q) % 2 == 1 else 0)
@table(3, 2, m(), m())
def derived(e: Nat, d: Nat, p: Nat, q: Nat) -> Real:
    return basis(d, p, q) if e == 0 else sum(slope(d, p, q - 4 + r) * derived(e - 1, d, q - 4 + r, q) for r in range(min(7, m() - (q - 4))))
# Basis function q, differentiated e times and multiplied w times by its variable.
@table(3, 3, 2, m(), m())
def stencil(w: Nat, e: Nat, d: Nat, p: Nat, q: Nat) -> Real:
    return derived(e, d, p, q) if w == 0 else sum(times(d, p, q - 4 + r) * stencil(w - 1, e, d, q - 4 + r, q) for r in range(min(7, m() - (q - 4))))

assert all(d == 1 and e < w or q - 4 <= p and p < q - 4 + 7 and p + 1 < m()
           and (p - w <= q and q < p - w + (2 * w + 3) if d == 0 else p <= q and q < p + 5) or stencil(w, e, d, p, q) == 0
           for w in range(3) for e in range(3) for d in range(2) for p in range(m()) for q in range(m()))

# ---- 3. Unpacking the trial function. The proof holds for any coefficients, so it needs to know nothing about this part.
# On patch t, coefficient(t, i, j, k) multiplies radial function i and basis functions j and k.

# The coefficients are integers. Line (t, j, k) has length(t, j, k) of them, and number i is a multiple of 2^shift(t, i).
def length(t: Nat, j: Nat, k: Nat) -> Nat: ...
def shift(t: Nat, i: Nat) -> Nat: ...
def kindBits(t: Nat, c: Nat, i: Nat) -> Nat: ...
def angularBits(j: Nat, k: Nat) -> Nat: ...
def planes() -> Nat: ...
def sizes(q: Nat) -> Nat: ...
def digits(q: Nat) -> Nat: ...

@table(2 * 1024)
def two(e: Nat) -> Real:
    return real(2) ** e
def gramPad(c: Nat, t: Nat, p: Nat, q: Nat) -> Real:
    return two(1024 - kindBits(t, c, p) - kindBits(t, c, q) - 30)
def linePad(t: Nat, j: Nat, k: Nat) -> Real:
    return two(1024 + 8 - angularBits((j - 2) // 2, k // 2))

@table(2 * m() * m() + 1)
def lineStart(z: Nat) -> Nat:
    return 0 if z == 0 else lineStart(z - 1) + length((z - 1) // m() % 2, (z - 1) // m() // 2, (z - 1) % m())
def position(t: Nat, j: Nat, k: Nat) -> Nat:
    return lineStart((2 * j + t) * m() + k)
predicted = position(0, planes(), 0)
stored = position(0, m(), 0) - predicted

@table(363789)
def numberStart(q: Nat) -> Nat:
    return 0 if q == 0 else numberStart(q - 1) + sizes(q - 1)
@table(363789)
def number(q: Nat) -> Real:
    code = sum(digits(numberStart(q) + b) * two(8 * b) for b in range(sizes(q)))
    return code / 2 if sizes(q) == 0 or digits(numberStart(q)) % 2 == 0 else -(code + 1) / 2
def plain(t: Nat, j: Nat, k: Nat, i: Nat) -> Real:
    return number(position(t, j, k) - predicted + i) * two(shift(t, i))

# The coefficients wouldn't fit in data.npz. But the differential equation nearly determines plane j from the six planes
# above it, so for j < planes() only the small errors of that prediction are stored. The prediction solves a radial
# equation w'' + kappa^2 w = f by variation of constants.
def terms() -> Nat: ...
def planeStart(j: Nat) -> Nat: ...
def planeSize(j: Nat) -> Nat: ...
def bias() -> Nat: ...
def lowBits(q: Nat) -> Nat: ...
def highByte(q: Nat) -> Nat: ...
def overflow(q: Nat) -> Nat: ...
def width0(t: Nat, j: Nat, i: Nat) -> Nat: ...
def width1(t: Nat, k: Nat, i: Nat) -> Nat: ...
def width2(j: Nat, k: Nat) -> Nat: ...
def width3(q: Nat) -> Nat: ...
def firstColumn(t: Nat, c: Nat, i: Nat) -> Nat: ...

def radialBits(t: Nat, i: Nat) -> Nat:
    return kindBits(t, n() // 24, i)
def findLine(p: Nat, z: Nat, b: Nat) -> Nat:
    return z if b == 0 else findLine(p, z + b if lineStart(min(z + b, 2 * m() * m())) <= p else z, b // 2)
@table(predicted + stored)
def lineOf(p: Nat) -> Nat:
    return findLine(p, 0, 262144)
def tOf(p: Nat) -> Nat:
    return lineOf(p) // m() % 2
def jOf(p: Nat) -> Nat:
    return lineOf(p) // m() // 2
def kOf(p: Nat) -> Nat:
    return lineOf(p) % m()
def iOf(p: Nat) -> Nat:
    return p - lineStart(lineOf(p))
def left(p: Nat) -> Nat:
    return lineStart(lineOf(p) + 1) - p
# Lines of similar length are of one kind, and share matrices that have only the digits and the columns that they need.
def kindOf(p: Nat) -> Nat:
    return (iOf(p) + left(p)) // 24
def begin(p: Nat) -> Nat:
    return firstColumn(tOf(p), kindOf(p), iOf(p))
def reach(p: Nat) -> Nat:
    return iOf(p) + min(left(p), left(p) * 42 // 100 + 8) - begin(p)
def stop(p: Nat) -> Nat:
    return p + begin(p) + reach(p) - iOf(p)
def rowOf(d: Nat, p: Nat) -> Nat:
    return ((4 * kindOf(p) + 2 * tOf(p) + d) * n() + iOf(p)) * n() + begin(p) + reach(p)

def width(p: Nat) -> Nat:
    return (width0(tOf(p), jOf(p) // 12, iOf(p)) + width1(tOf(p), min(kOf(p), kOf(p) // 8 + 7), iOf(p))
            + width2(min(jOf(p), jOf(p) // 4 + 3), kOf(p)) + width3(min(left(p), 12))) // 4 - 100
@table(predicted + 1)
def bitStart(p: Nat) -> Nat:
    return 0 if p == 0 else bitStart(p - 1) + width(p - 1)
# Signed errors are kept as naturals by adding bias(), and signed weights by adding 2^11.
def coded(p: Nat) -> Nat:
    b = bitStart(p)
    span = 2 ** (bitStart(p + 1) - b)
    code = highByte(p) + 256 * overflow(p)
    low = (lowBits(b // 32) + 4294967296 * lowBits(b // 32 + 1)) // 2 ** (b % 32) % span
    return low + (bias() + code // 2 * span if code % 2 == 0 else bias() - (code + 1) // 2 * span)
def lineTaps(g: Nat, t: Nat, i: Nat, z: Nat) -> Nat: ...
def planeTaps(g: Nat, z: Nat) -> Nat: ...
def product(w: Nat, v: Nat) -> Nat:
    return w * v + (4096 - w) * (2 * bias() - v)
def restored(v: Nat, total: Nat, taps: Nat) -> Nat:
    return v + (total + 128) // 256 - taps * 16 * bias()
@table(predicted)
def halfway(p: Nat) -> Nat:
    j = jOf(p)
    k = kOf(p)
    i = iOf(p)
    g = 12 * k // (j + k + 1)
    def neighbour(z: Nat) -> Nat:
        b = z if z < 4 else (z + 1) % 5 + 2
        e = lineOf(p) + b - 4 - (z + 1) // 5 * 2 * m()
        return lineStart(e) + i if (z + 1) // 5 <= j and 4 <= k + b and lineStart(e) + i + 1 < lineStart(e + 1) else p
    def earlier(q: Nat) -> Nat:
        return halfway(q) if q < p else bias()
    return restored(coded(p), sum(product(planeTaps(g, 5 * a + b), earlier(neighbour(5 * a + b))) for a in range(4) for b in range(min(5, 19 - 5 * a))), 19)
@table(predicted)
def error(p: Nat) -> Nat:
    g = 0 if jOf(p) < 16 else 1 if jOf(p) < 48 else 2 if jOf(p) < 100 else 3
    t = tOf(p)
    i = iOf(p)
    def earlier(q: Nat) -> Nat:
        return error(q) if q < p else bias()
    return restored(halfway(p), sum(product(lineTaps(g, t, i, 6 * a + b), earlier(p - 1 - 6 * a - b if 6 * a + b < i else p)) for a in range(2) for b in range(6)), 12)
def miss(p: Nat) -> Real:
    return real(error(p)) - bias()

# Rounds a ball to an exact integer, by comparisons.
def search(x: Real, z: Nat, b: Nat) -> Nat:
    return z if b == 0 else search(x, z if x < z + b else z + b, b // 2)
def finish(x: Real, top: Real) -> Real:
    return top + search(x - top, 0, 524288)
def whole(x: Real, fuel: Nat) -> Real:
    return finish(x, 0 if fuel == 0 else 0 if x < two(20) else whole(x / two(20), fuel - 1) * two(20))
def nearest(x: Real, p: Nat) -> Real:
    unit = two(shift(tOf(p), iOf(p)))
    z = x / unit + 0.5
    return unit * (whole(z, 99) if 0 < z else -whole(1 - z, 99))
def trim(x: Real, e: Nat) -> Real:
    return x + two(1024 - e) - two(1024 - e)

kappa2 = number(stored + 2 * m() * m()) / two(484 + 11)
cosine = cos(sqrt(kappa2))
sinc = sin(sqrt(kappa2)) / sqrt(kappa2)

# The matrices of sin(kappa a) / (kappa a) and cos(kappa a), from their series in three parts.
@table(2, 3 * terms())
def series(d: Nat, r: Nat) -> Real:
    return (-kappa2) ** r / factorial(2 * r + 1 - d)
def part(g: Nat, t: Nat, d: Nat, p: Nat, q: Nat) -> Real:
    return sum(series(d, g * terms() + r) * gram(r + 1, t, p, q) for r in range(terms()))
@table(2, n(), n())
def giant(t: Nat, p: Nat, q: Nat) -> Real:
    return trim(gram(terms() + 1, t, p, q), 484 + 110)
@table(2, 2, n(), n())
def part2(t: Nat, d: Nat, q: Nat, p: Nat) -> Real:
    return trim(2 * node(t, p) * part(2, t, d, p, q), radialBits(t, q) + 130)
@table(2, 2, n(), n())
def part1(t: Nat, d: Nat, q: Nat, p: Nat) -> Real:
    return trim(2 * node(t, p) * (part(1, t, d, p, q) + sum(giant(t, p, z) * part2(t, d, q, z) for z in range(n()))), radialBits(t, q) + 120)
@table(4 * n() * n())
def wave(e: Nat) -> Real:
    t = e // n() // n() // 2
    d = e // n() // n() % 2
    p = e // n() % n()
    q = e % n()
    return trim(2 * node(t, p) * (part(0, t, d, p, q) + sum(giant(t, p, z) * part1(t, d, q, z) for z in range(n()))), radialBits(t, q) + 80)
@table(4 * n() * n())
def waveBack(e: Nat) -> Real:
    z = (e // 2 // (n() * n()) * 2 + 1 - e % 2) * n() * n() + e // 2 % (n() * n())
    change = wave(z) - (0 if z % n() == 0 else wave(z - 1))
    return -change if e % 2 == 0 else change
def backRow(p: Nat) -> Nat:
    return (((2 * kindOf(p) + tOf(p)) * n() + iOf(p)) * n() + begin(p) + reach(p)) * 2
def shortened(x: Real, e: Nat, p: Nat, q: Nat) -> Real:
    c = e // (4 * n() * n())
    return 0 if 24 * c + 24 <= max(p, q) else trim(x, kindBits(e // (2 * n() * n()) % 2, c, q) + 80)
@table((n() // 24 + 1) * 4 * n() * n())
def shortWave(e: Nat) -> Real:
    return shortened(wave(e % (4 * n() * n())), e, e // n() % n(), e % n())
@table((n() // 24 + 1) * 4 * n() * n())
def shortBack(e: Nat) -> Real:
    return shortened(waveBack(e % (4 * n() * n())), e, e // 2 // n() % n(), e // 2 % n())

# The predictor keeps the two lowest Legendre polynomials apart.
def acrossT(w: Nat, e: Nat, k: Nat, q: Nat) -> Real:
    return 0 if m() <= q else (1 if k == q else 0.0) if e == 0 and q < 2 else stencil(w, e, 1, k, q)
@table(3, 3, planes(), 7)
def alongS(w: Nat, e: Nat, c: Nat, v: Nat) -> Real:
    return trim(stencil(w, e, 0, c + 2, c + v) / stencil(2, 0, 0, c + 2, c), angularBits(c // 2, 0) + 90)
@table(planes() * m() * 60)
def tap(row: Nat) -> Real:
    c = row // 60 // m()
    k = row // 60 % m()
    z = row % 60
    def s(w: Nat, e: Nat) -> Real:
        return alongS(w, e, c, z % 12 // 2 + 1)
    def h(w: Nat, e: Nat) -> Real:
        return acrossT(w, e, k, k + z // 12)
    b = c + 1.5
    return 0 if length(0, c, k) + length(1, c, k) == 0 else trim(
        h(0, 0) * ((b + 2) * b * s(2, 0) - 2 * s(2, 1) - s(2, 2) - s(0, 2) + s(0, 1)) + h(0, 1) * (s(1, 1) + s(1, 0) / 2)
        + (2 * h(1, 1) - h(0, 1)) * (s(0, 1) - s(0, 0)) - (h(2, 2) - h(1, 2) + h(0, 2)) * s(0, 0) if z % 2 == 0
        else 2 * h(0, 0) * (s(2, 1) - b * s(2, 0)) - h(0, 1) * s(1, 0), angularBits(c // 2, k // 2) + 44)
@table(m() - 3, m())
def inverse(k: Nat, z: Nat) -> Real:
    q = k + 2 * z
    return (1 / real(2 * k - 5) if 3 < k else 1) if z == 0 else inverse(k, z - 1) + (2 * q - 1) / (3 + 2 * k if k < 2 else 2 * k - 1 if k < 4 else (2 * k - 5) * (2 * k - 1)) * (1 if 1 < k else 0)
@table(m() - 3, m())
def undo(k: Nat, z: Nat) -> Real:
    return trim(inverse(k, z), angularBits(0, min(k + 2 * z, m() - 1) // 2) + 60)
@table(2, planes(), n())
def across0(t: Nat, c: Nat, i: Nat) -> Nat:
    return sum(1 if i < length(t, c, k) else 0 for k in range(m()))

def start(d: Nat, p: Nat) -> Real:
    c = jOf(p)
    k = kOf(p)
    def rim(e: Nat, r: Nat) -> Real:
        return sum(acrossT(0, 0, k, k + 2 * w) * alongS(2, e, c, v) * number(stored + (r * m() + c + v) * m() + min(k + 2 * w, m() - 1))
                   for w in range(3) for v in range(7)) * two(12 + 4 * r)
    a = rim(0, 0)
    b = (rim(0, 1) if tOf(p) == 0 else 2 * rim(1, 0) + a - rim(0, 1)) - (c + 2) * a
    return (b * sinc - a * cosine if d == 0 else b * cosine + a * kappa2 * sinc) * (-1) ** (tOf(p) * k)
@table(2, planes() + 1, n())
def keep(t: Nat, c: Nat, i: Nat) -> Real:
    return trim((c + 2 - node(t, i)) / (c + 2 + node(t, i)), radialBits(t, i) + 80)
def carry(d: Nat, p: Nat) -> Real:
    return 0 if iOf(p) == 0 else keep(tOf(p), jOf(p) + d, iOf(p) - 1)
def source(x: Real, d: Nat, p: Nat) -> Real:
    return trim(start(d, p) if iOf(p) == 0 else x / (jOf(p) + d + 2 + node(tOf(p), iOf(p) - 1)), 44)
def corrected(x: Real, p: Nat) -> Real:
    return trim(x + miss(p) * two(shift(tOf(p), iOf(p))) * (0.984375 * max(2 * kOf(p) - 5, 1)), 34)

def mixed(x: Real, slopes: Real, p: Nat) -> Real:
    return trim(x + node(tOf(p), iOf(p)) * slopes, 40)
def carried(x: Real, last: Real, d: Nat, p: Nat) -> Real:
    return trim(x + carry(d, p) * last, 44)
def inLine(p: Nat) -> Nat:
    return 0 if iOf(p) == 0 else reach(p - 1)
def termsOf(p: Nat) -> Nat:
    return (across0(tOf(p), jOf(p), iOf(p)) + 13 - kOf(p)) // 2
def undone(p: Nat, z: Nat, x: Real) -> Real:
    return -(alongS(2, 0, jOf(p), z) * x) if z < 7 else undo(kOf(p), z - 7) * x
def beside(p: Nat, z: Nat) -> Nat:
    return lineStart(lineOf(p) + 2 * z - 14) + iOf(p)

# above<j>(0, p + 1) is coefficient number p, in plane j or higher, and above<j>(1, p + 1) is its radial slope over the node.
@table(6, 2, m(), n())
def plainSlope(v: Nat, t: Nat, k: Nat, i: Nat) -> Real:
    return sum(min(z + 1, 2) * plain(t, planes() + v, k, i + z) for z in range(length(t, planes() + v, k) - i))
def slot(z: Nat, line: Nat, i: Nat) -> Nat:
    e = line + z // 2 * 2 * m()
    return lineStart(e) + i + 1 if lineStart(e) + i < lineStart(e + 1) else 0
def above204(z: Nat, p: Nat) -> Real:
    return 0 if p == 0 else plain(tOf(p - 1), jOf(p - 1), kOf(p - 1), iOf(p - 1)) if z == 0 else plainSlope(jOf(p - 1) - planes(), tOf(p - 1), kOf(p - 1), iOf(p - 1))

# Each plane has its own tables, so that they are filled on all cores. Its sums are recursions, which compile faster.

def sumF203(row: Nat, line: Nat, i: Nat, z: Nat) -> Real:
    return 0 if z < 2 else tap(row + z - 2) * above204(z % 2, slot((z - 2) % 12 + 2, line + (z - 2) // 12, i)) + sumF203(row, line, i, z - 2)
@table(planeSize(203))
def f203(q: Nat) -> Real:
    p = q + planeStart(203)
    row = (203 * m() + kOf(p)) * 60
    return mixed(sumF203(row, lineOf(p), iOf(p), 60), sumF203(row, lineOf(p), iOf(p), 61), p)
def sumG203(row: Nat, q: Nat, z: Nat) -> Real:
    return 0 if z == 0 else shortWave(row - z) * f203(q - z) + sumG203(row, q, z - 1)
@table(2 * planeSize(203))
def g203(e: Nat) -> Real:
    p = e // 2 + planeStart(203)
    return source(sumG203(rowOf(e % 2, p - 1), stop(p - 1) - planeStart(203), inLine(p)), e % 2, p)
@table(2 * planeSize(203))
def h203(e: Nat) -> Real:
    return g203(e) if e < 2 else carried(g203(e), h203(e - 2), e % 2, e // 2 + planeStart(203))
def sumW203(row: Nat, e: Nat, z: Nat) -> Real:
    return 0 if z == 0 else shortBack(row - z) * h203(e - z) + sumW203(row, e, z - 1)
@table(planeSize(203))
def w203(q: Nat) -> Real:
    p = q + planeStart(203)
    return corrected(sumW203(backRow(p), 2 * (stop(p) - planeStart(203)), 2 * reach(p)), p)
def sumY203(p: Nat, z: Nat) -> Real:
    return 0 if z == 0 else undone(p, z, above204(0, slot(2 * z, lineOf(p), iOf(p))) if z < 7 else w203(beside(p, z) - planeStart(203))) + sumY203(p, z - 1)
@table(planeSize(203))
def y203(q: Nat) -> Real:
    return nearest(sumY203(q + planeStart(203), termsOf(q + planeStart(203))), q + planeStart(203))
@table(planeSize(203) + 1)
def x203(q: Nat) -> Real:
    return 0 if q == 0 else y203(planeSize(203) - q) + (0 if left(planeStart(204) - q) == 1 else y203(planeSize(203) + 1 - q) + x203(q - 1))
def above203(z: Nat, p: Nat) -> Real:
    return above204(z, p) if planeStart(204) < p else 0 if p == 0 else y203(p - planeStart(203) - 1) if z == 0 else x203(planeStart(204) + 1 - p)

# Left out here: 6699 repetitive lines, which define sumF202, f202, sumG202, g202, h202, sumW202, w202, sumY202, y202, x202, above202, sumF201 and more.

def fetch(t: Nat, j: Nat, k: Nat, i: Nat) -> Real:
    p = position(t, j, k) + i + 1
    return ((((((above0(0, p) if j < 3 else above3(0, p)) if j < 6 else (above6(0, p) if j < 9 else above9(0, p))) if j < 12 else ((above12(0, p) if j < 15 else above15(0, p)) if j < 18 else (above18(0, p) if j < 21 else above21(0, p)))) if j < 25 else (((above25(0, p) if j < 28 else above28(0, p)) if j < 31 else (above31(0, p) if j < 34 else above34(0, p))) if j < 38 else ((above38(0, p) if j < 41 else above41(0, p)) if j < 44 else (above44(0, p) if j < 47 else above47(0, p))))) if j < 51 else ((((above51(0, p) if j < 54 else above54(0, p)) if j < 57 else (above57(0, p) if j < 60 else above60(0, p))) if j < 63 else ((above63(0, p) if j < 66 else above66(0, p)) if j < 69 else (above69(0, p) if j < 72 else above72(0, p)))) if j < 76 else (((above76(0, p) if j < 79 else above79(0, p)) if j < 82 else (above82(0, p) if j < 85 else above85(0, p))) if j < 89 else ((above89(0, p) if j < 92 else above92(0, p)) if j < 95 else (above95(0, p) if j < 98 else above98(0, p)))))) if j < 102 else (((((above102(0, p) if j < 105 else above105(0, p)) if j < 108 else (above108(0, p) if j < 111 else above111(0, p))) if j < 114 else ((above114(0, p) if j < 117 else above117(0, p)) if j < 120 else (above120(0, p) if j < 123 else above123(0, p)))) if j < 127 else (((above127(0, p) if j < 130 else above130(0, p)) if j < 133 else (above133(0, p) if j < 136 else above136(0, p))) if j < 140 else ((above140(0, p) if j < 143 else above143(0, p)) if j < 146 else (above146(0, p) if j < 149 else above149(0, p))))) if j < 153 else ((((above153(0, p) if j < 156 else above156(0, p)) if j < 159 else (above159(0, p) if j < 162 else above162(0, p))) if j < 165 else ((above165(0, p) if j < 168 else above168(0, p)) if j < 171 else (above171(0, p) if j < 174 else above174(0, p)))) if j < 178 else (((above178(0, p) if j < 181 else above181(0, p)) if j < 184 else (above184(0, p) if j < 187 else above187(0, p))) if j < 191 else ((above191(0, p) if j < 194 else above194(0, p)) if j < 197 else (above197(0, p) if j < 200 else above200(0, p))))))) if j < 204 else plain(t, j, k, i)

def unpacked(t: Nat, i: Nat, j: Nat, k: Nat) -> Real:
    return 0 if length(t, j, k) <= i else -fetch(t, j, k, i) if t * k % 2 == 1 else fetch(t, j, k, i)
@table(m(), m())
def joined(j: Nat, k: Nat) -> Real:
    return unpacked(0, 0, j, k) + sum(unpacked(1, i, j, k) - unpacked(0, i, j, k) for i in range(n()))
def coefficient(t: Nat, i: Nat, j: Nat, k: Nat) -> Real:
    return joined(j, k) if t + i == 0 else unpacked(t, i, j, k)


def extent(t: Nat, j: Nat, k: Nat) -> Nat:
    return length(t, j, k) if t < 2 and j < m() and k < m() else 0
def y(t: Nat, i: Nat, j: Nat, k: Nat) -> Real:
    return 0 if extent(t, j, k) <= i else coefficient(t, i, j, k)
assert all(extent(t, j + 1, k) <= extent(t, j, k) and extent(t, j, k + 1) <= extent(t, j, k) for t in range(2) for j in range(m()) for k in range(m()))

# ---- 4. The trial function is continuous, and vanishes on the walls. These sums are exact.

assert all(sum(y(0, i, j, k) for i in range(n())) == sum(y(1, i, j, k) for i in range(n())) for j in range(m()) for k in range(m()))
assert all(sum(basis(1, p, q) * (-1) ** p for p in range(m())) == 0 for q in range(m()))
assert all(sum(basis(0, p, j) for p in range(m())) == 0 or all(y(1, i, j, k) == 0 for i in range(n()) for k in range(m())) for j in range(m()))

# ---- 5. The integrals, one Legendre polynomial in theta at a time.

gA = weight(0) + 4
@table(2)
def gB(t: Nat) -> Real:
    return (1 - 2 * real(t)) * (weight(0) - 4)
@table(2)
def gC(t: Nat) -> Real:
    return (1 - 2 * real(t)) * weight(0)
# Goerisch's flux is gain times (the gradient, minus what of it leaks through the interface and the two mirror planes).
def gamma() -> Real: ...
estimate = 136.999475841853868685766999…(317 characters)
gain = (rho() + gamma()) / (estimate + gamma())
crossWeight = 2 * gain * (1 - gain)
leakWeight = gain ** 2 * (3 * (1 / weight(0) + 0.5))
mixedWeight = 2 * gain * rho() / gamma()
squareWeight = gain ** 2 / gamma()

# Adding and subtracting a pad changes nothing, but makes the arithmetic drop digits that it doesn't need.
@table(2, n() // 24 + 1, 2, n(), n())
def shortGram(r: Nat, c: Nat, t: Nat, p: Nat, q: Nat) -> Real:
    return gram(2 * r, t, p, q) + gramPad(c, t, p, q) - gramPad(c, t, p, q)
@table(2, n())
def diagonal(t: Nat, i: Nat) -> Real:
    return 1 / (2 * node(t, i))
def angular(j: Nat, k: Nat) -> Real:
    return 1 / (2 * (beta() + j - 1)) * (1 / (2 * (k + 0.5)))

@table(2, m())
def atOne(e: Nat, q: Nat) -> Real:
    return sum(stencil(0, e, 1, p, q) for p in range(m()))
@table(2, 2, m(), n())
def onMirror(b: Nat, t: Nat, j: Nat, i: Nat) -> Real:
    return sum(atOne(b, q) * y(t, i, j, q) for q in range(m()))
def alongMirror(w: Nat, e: Nat, b: Nat, t: Nat, j: Nat, i: Nat) -> Real:
    return sum(stencil(w, e, 0, j, j - w + q) * onMirror(b, t, j - w + q, i) for q in range(min(2 * w + 3, m() - (j - w))))
@table(2, m(), n())
def mirrorU(t: Nat, j: Nat, i: Nat) -> Real:
    return alongMirror(2, 0, 0, t, j, i)
@table(2, m(), n() // 16 + 2)
def mirrorUTail(t: Nat, j: Nat, b: Nat) -> Real:
    return sum(mirrorU(t, j, 16 * b + q) for q in range(n() - 16 * b))
@table(2, m(), n())
def mirrorUEuler(t: Nat, j: Nat, i: Nat) -> Real:
    later = sum(mirrorU(t, j, i + 1 + q) for q in range(min(n(), 16 * (i // 16 + 1)) - (i + 1))) + mirrorUTail(t, j, i // 16 + 1)
    return alpha(t, i) * mirrorU(t, j, i) + 2 * node(t, i) * later
@table(2, m(), n())
def leakT(t: Nat, j: Nat, i: Nat) -> Real:
    return ((gC(t) - gB(t)) * (mirrorUEuler(t, j, i) - alongMirror(2, 1, 0, t, j, i))
            - 4 * alongMirror(1, 1, 0, t, j, i) + 8 * alongMirror(1, 0, 1, t, j, i))

def massSlab(k: Nat) -> Real:
    @table(2, m())
    def edge(t: Nat, j: Nat) -> Nat:
        return extent(t, j, k)
    def across(w: Nat, e: Nat, t: Nat, j: Nat, i: Nat) -> Real:
        return sum(stencil(w, e, 1, k, k + q) * y(t, i, j, k + q) for q in range(min(5, m() - k)))
    @table(min(3, 1), 2, m(), n())
    def first(b: Nat, t: Nat, j: Nat, i: Nat) -> Real:
        return 0 if edge(t, j) <= i else across(b // 2, (b + 1) // 2, t, j, i)
    @table(1, 2, m(), n())
    def value(b: Nat, t: Nat, j: Nat, i: Nat) -> Real:
        return (0 if edge(t, j) <= i else first(b, t, j, i) if b < 3 else gC(t) * first(1, t, j, i) - gB(t) * first(2, t, j, i) if b == 3
                else weight(0) * first(1, t, j, i) - gA * first(2, t, j, i) if b == 4
                else gA * (across(2, 2, t, j, i) + across(0, 2, t, j, i) + 2 * first(2, t, j, i))
                - 2 * weight(0) * (across(1, 2, t, j, i) + first(1, t, j, i)))
    def along(w: Nat, e: Nat, b: Nat, t: Nat, j: Nat, i: Nat) -> Real:
        return 0 if edge(t, j - 2) <= i else sum(stencil(w, e, 0, j, j - w + q) * value(b, t, j - w + q, i) for q in range(min(2 * w + 3, m() - (j - w))))
    @table(2, m(), n())
    def u(t: Nat, j: Nat, i: Nat) -> Real:
        return along(2, 0, 0, t, j, i)
    def form(t: Nat, j: Nat) -> Real:
        @table(n())
        def line(i: Nat) -> Real:
            return u(t, j, i) + linePad(t, j, k) - linePad(t, j, k)
        c = edge(t, j - 2) // 24
        return sum(0 if edge(t, j - 2) <= i and line(i) == 0
                   else line(i) * (shortGram(1, c, t, i, i) * line(i) + 2 * sum(shortGram(1, c, t, i, q) * line(q) for q in range(i))) for i in range(n()))
    return sum(angular(j, k) * form(t, j) for t in range(2) for j in range(m()))

def energySlab(k: Nat) -> Real:
    @table(2, m())
    def edge(t: Nat, j: Nat) -> Nat:
        return extent(t, j, k)
    def across(w: Nat, e: Nat, t: Nat, j: Nat, i: Nat) -> Real:
        return sum(stencil(w, e, 1, k, k + q) * y(t, i, j, k + q) for q in range(min(5, m() - k)))
    @table(min(3, 3), 2, m(), n())
    def first(b: Nat, t: Nat, j: Nat, i: Nat) -> Real:
        return 0 if edge(t, j) <= i else across(b // 2, (b + 1) // 2, t, j, i)
    @table(3, 2, m(), n())
    def value(b: Nat, t: Nat, j: Nat, i: Nat) -> Real:
        return (0 if edge(t, j) <= i else first(b, t, j, i) if b < 3 else gC(t) * first(1, t, j, i) - gB(t) * first(2, t, j, i) if b == 3
                else weight(0) * first(1, t, j, i) - gA * first(2, t, j, i) if b == 4
                else gA * (across(2, 2, t, j, i) + across(0, 2, t, j, i) + 2 * first(2, t, j, i))
                - 2 * weight(0) * (across(1, 2, t, j, i) + first(1, t, j, i)))
    def along(w: Nat, e: Nat, b: Nat, t: Nat, j: Nat, i: Nat) -> Real:
        return 0 if edge(t, j - 2) <= i else sum(stencil(w, e, 0, j, j - w + q) * value(b, t, j - w + q, i) for q in range(min(2 * w + 3, m() - (j - w))))
    @table(2, m(), n())
    def u(t: Nat, j: Nat, i: Nat) -> Real:
        return along(2, 0, 0, t, j, i)
    @table(2, m(), n() // 16 + 2)
    def uTail(t: Nat, j: Nat, b: Nat) -> Real:
        return sum(u(t, j, 16 * b + q) for q in range(n() - 16 * b))
    @table(2, m(), n())
    def uEuler(t: Nat, j: Nat, i: Nat) -> Real:
        later = sum(u(t, j, i + 1 + q) for q in range(min(n(), 16 * (i // 16 + 1)) - (i + 1))) + uTail(t, j, i // 16 + 1)
        return alpha(t, i) * u(t, j, i) + 2 * node(t, i) * later
    @table(2, m(), n())
    def ds(t: Nat, j: Nat, i: Nat) -> Real:
        return along(1, 1, 0, t, j, i)
    @table(2, m(), n())
    def d0(t: Nat, j: Nat, i: Nat) -> Real:
        return uEuler(t, j, i) - along(2, 1, 0, t, j, i)
    @table(2, m(), n())
    def d1(t: Nat, j: Nat, i: Nat) -> Real:
        return ds(t, j, i) - along(1, 0, 2, t, j, i)
    @table(2, m(), n())
    def d2(t: Nat, j: Nat, i: Nat) -> Real:
        return along(1, 0, 1, t, j, i)
    def flux0(t: Nat, j: Nat, i: Nat) -> Real:
        return gA * d0(t, j, i) + gB(t) * d1(t, j, i) + gC(t) * d2(t, j, i)
    def flux1(t: Nat, j: Nat, i: Nat) -> Real:
        return gB(t) * d0(t, j, i) + gA * d1(t, j, i) + weight(0) * d2(t, j, i)
    def square(t: Nat, j: Nat, i: Nat) -> Real:
        d = d0(t, j, i) if t == 0 else -d0(t, j, i)
        return diagonal(t, i) * (weight(0) * (d + d1(t, j, i) + d2(t, j, i)) ** 2 + 4 * (d2(t, j, i) ** 2 + (d - d1(t, j, i)) ** 2))
    return sum(angular(j, k) * sum(0 if edge(t, j - 2) <= i else square(t, j, i) for i in range(n())) for t in range(2) for j in range(m()))

def defectSlab(k: Nat) -> Real:
    @table(2, m())
    def edge(t: Nat, j: Nat) -> Nat:
        return extent(t, j, k)
    def across(w: Nat, e: Nat, t: Nat, j: Nat, i: Nat) -> Real:
        return sum(stencil(w, e, 1, k, k + q) * y(t, i, j, k + q) for q in range(min(5, m() - k)))
    @table(min(3, 6), 2, m(), n())
    def first(b: Nat, t: Nat, j: Nat, i: Nat) -> Real:
        return 0 if edge(t, j) <= i else across(b // 2, (b + 1) // 2, t, j, i)
    @table(6, 2, m(), n())
    def value(b: Nat, t: Nat, j: Nat, i: Nat) -> Real:
        return (0 if edge(t, j) <= i else first(b, t, j, i) if b < 3 else gC(t) * first(1, t, j, i) - gB(t) * first(2, t, j, i) if b == 3
                else weight(0) * first(1, t, j, i) - gA * first(2, t, j, i) if b == 4
                else gA * (across(2, 2, t, j, i) + across(0, 2, t, j, i) + 2 * first(2, t, j, i))
                - 2 * weight(0) * (across(1, 2, t, j, i) + first(1, t, j, i)))
    def along(w: Nat, e: Nat, b: Nat, t: Nat, j: Nat, i: Nat) -> Real:
        return 0 if edge(t, j - 2) <= i else sum(stencil(w, e, 0, j, j - w + q) * value(b, t, j - w + q, i) for q in range(min(2 * w + 3, m() - (j - w))))
    @table(2, m(), n())
    def u(t: Nat, j: Nat, i: Nat) -> Real:
        return along(2, 0, 0, t, j, i)
    @table(2, m(), n() // 16 + 2)
    def uTail(t: Nat, j: Nat, b: Nat) -> Real:
        return sum(u(t, j, 16 * b + q) for q in range(n() - 16 * b))
    @table(2, m(), n())
    def uEuler(t: Nat, j: Nat, i: Nat) -> Real:
        later = sum(u(t, j, i + 1 + q) for q in range(min(n(), 16 * (i // 16 + 1)) - (i + 1))) + uTail(t, j, i // 16 + 1)
        return alpha(t, i) * u(t, j, i) + 2 * node(t, i) * later
    @table(2, m(), n())
    def ds(t: Nat, j: Nat, i: Nat) -> Real:
        return along(1, 1, 0, t, j, i)
    @table(2, m(), n())
    def d0(t: Nat, j: Nat, i: Nat) -> Real:
        return uEuler(t, j, i) - along(2, 1, 0, t, j, i)
    @table(2, m(), n())
    def d1(t: Nat, j: Nat, i: Nat) -> Real:
        return ds(t, j, i) - along(1, 0, 2, t, j, i)
    @table(2, m(), n())
    def d2(t: Nat, j: Nat, i: Nat) -> Real:
        return along(1, 0, 1, t, j, i)
    def flux0(t: Nat, j: Nat, i: Nat) -> Real:
        return gA * d0(t, j, i) + gB(t) * d1(t, j, i) + gC(t) * d2(t, j, i)
    def flux1(t: Nat, j: Nat, i: Nat) -> Real:
        return gB(t) * d0(t, j, i) + gA * d1(t, j, i) + weight(0) * d2(t, j, i)
    @table(m())
    def leakA(j: Nat) -> Real:
        return sum(flux0(0, j, i) + flux0(1, j, i) for i in range(n()))
    @table(n())
    def leakS(i: Nat) -> Real:
        return sum(flux1(0, j, i) - flux0(0, j, i) for j in range(m()))
    def tauA(t: Nat, j: Nat, i: Nat) -> Real:
        return (leakA(j) if i == 0 else 0) if t == 0 else 0
    def tauS(t: Nat, j: Nat, i: Nat) -> Real:
        return times(0, j, 0) * leakS(i) if t == 0 else 0
    def tauT(t: Nat, j: Nat, i: Nat) -> Real:
        return leakT(t, j, i) if k == 0 else 0
    @table(2, m(), n())
    def inner(t: Nat, j: Nat, i: Nat) -> Real:
        return 0 if edge(t, j - 2) <= i else 2 * flux0(t, j, i) - gA * (uEuler(t, j, i) + u(t, j, i))
    @table(2, m(), n() // 16 + 2)
    def innerTail(t: Nat, j: Nat, b: Nat) -> Real:
        return sum(inner(t, j, 16 * b + q) for q in range(n() - 16 * b))
    @table(2, m(), n())
    def innerEuler(t: Nat, j: Nat, i: Nat) -> Real:
        later = sum(inner(t, j, i + 1 + q) for q in range(min(n(), 16 * (i // 16 + 1)) - (i + 1))) + innerTail(t, j, i // 16 + 1)
        return alpha(t, i) * inner(t, j, i) + 2 * node(t, i) * later
    @table(2, m(), n())
    def divergence(t: Nat, j: Nat, i: Nat) -> Real:
        return (0 if edge(t, j - 2) <= i else innerEuler(t, j, i)
                + gA * (along(2, 2, 0, t, j, i) + uEuler(t, j, i) - d0(t, j, i) + along(0, 2, 0, t, j, i) - along(0, 1, 0, t, j, i))
                + 2 * (along(0, 1, 4, t, j, i) - gB(t) * along(1, 2, 0, t, j, i) - along(1, 1, 3, t, j, i)) + along(0, 0, 5, t, j, i)
                ) - (alpha(0, 0) + 1) * tauA(t, j, i) - beta() * ((leakS(i) if j == 0 else 0) if t == 0 else 0)
    def form(t: Nat, j: Nat) -> Real:
        @table(n())
        def line(i: Nat) -> Real:
            return divergence(t, j, i) + linePad(t, j, k) - linePad(t, j, k)
        c = edge(t, j - 2) // 24
        return sum(0 if edge(t, j - 2) <= i and line(i) == 0
                   else line(i) * (shortGram(0, c, t, i, i) * line(i) + 2 * sum(shortGram(0, c, t, i, q) * line(q) for q in range(i))) for i in range(n()))
    def rest(t: Nat, j: Nat, i: Nat) -> Real:
        return (0 if 0 < i and 1 < j and 0 < k else tauA(t, j, i) * (crossWeight * uEuler(t, j, i) + leakWeight * tauA(t, j, i))
                + tauS(t, j, i) * (crossWeight * ds(t, j, i) + leakWeight * tauS(t, j, i))
                + tauT(t, j, i) * (crossWeight * d2(t, j, i) + leakWeight * tauT(t, j, i))
                ) + divergence(t, j, i) * (mixedWeight * u(t, j, i))
    return sum(angular(j, k) * (sum(diagonal(t, i) * rest(t, j, i) for i in range(n())) + squareWeight * form(t, j))
               for t in range(2) for j in range(m()))

mass = sum(massSlab(k) for k in range(m()))
energy = sum(energySlab(k) for k in range(m()))
defect = (1 - gain) ** 2 * energy + rho() ** 2 / gamma() * mass + sum(defectSlab(k) for k in range(m()))

# ---- 6. The bounds of Rayleigh-Ritz and of Lehmann-Goerisch. The two numbers shown are their margins.

assert 0 < gamma() and lower <= rho() and 0 < mass and 0 < rho() * mass - energy + defect
upperMargin = show(upper - energy / mass)
lowerMargin = show((rho() * (rho() * mass - energy) - gamma() * defect) / (rho() * mass - energy + defect) - lower)
assert 0 < upperMargin and 0 < lowerMargin
```

The certificate's arrays, by value or by size: n = 335; m = 244; beta = 1.5; alphaPart: 2 × 335 × 12; basis: 2 × 244 × 244; length: 2 × 251 × 248; shift: 2 × 335; kindBits: 2 × 14 × 335; angularBits: 122 × 122; planes = 204; planeSize: 251; planeStart: 251; bias = 1099511627776; lineTaps: 4 × 2 × 335 × 12; planeTaps: 12 × 19; lowBits: 2318908; highByte: 15373712; overflow: 15373712; width0: 2 × 18 × 335; width1: 2 × 38 × 335; width2: 55 × 244; width3 = [100, 156, 136, 133, 132, 130, 129, 129, 130, 130, 131, 131, 132]; terms = 23; firstColumn: 2 × 14 × 335; sizes: 363789; digits: 2348604; cells = 7; faces = 686; Lam = 279.478560759287; mu = 890.9090909082; rho = 212.74147086172337; dof: 2058 × 4; corner: 686 × 3 × 3; place: 2058 × 4; elem: 686 × 2; side: 686 × 2; count: 686; rowStart: 687; column: 9223; entry: 9223; pivot: 686; negative = 624; slack = 4.074072238671177e-08; gamma = 1701.931766893787.

The calls to `show` printed:

```text
[2.129945884302843965530111e-266 +/- 1.46e-284]
[2.125041228320526947196515e-266 +/- 3.77e-282]
```

## Proof

Comments that start with `-->` or `/->` are Lean's own output: what is new in the first goal and its hypotheses before the next tactic, apart from very long entries. In them, … is a subterm that hasn't changed since that goal or hypothesis was last shown.

```lean
/-! ## Integrals over the unit cube and the reference tetrahedron -/
noncomputable section
namespace Dot
open Set Filter Topology

abbrev V := Fin 3 → ℝ
/-- The reference tetrahedron. It is also one eighth of the pyramid, in the coordinates `(1 - z/h, 2x, 2y)`. -/
def K : Set V := {X | 0 < X 2 ∧ X 2 < X 1 ∧ X 1 < X 0 ∧ X 0 < 1}
def cube : Set V := univ.pi fun _ => Ioo 0 1
def duffy (a s t : ℝ) : V := ![a, a * s, a * s * t]
def I3 (f : ℝ → ℝ → ℝ → ℝ) : ℝ := ∫ c in cube, f (c 0) (c 1) (c 2)
def I2 (f : ℝ → ℝ → ℝ) : ℝ := ∫ x in (0:ℝ)..1, ∫ y in (0:ℝ)..1, f x y
/-- A partial derivative. -/
def pd (φ : V → ℝ) (k : Fin 3) (X : V) : ℝ := fderiv ℝ φ X (Pi.single k 1)

lemma fderiv_eq_pd (φ : V → ℝ) (X v : V) :
    fderiv ℝ φ X v = v 0 * pd φ 0 X + v 1 * pd φ 1 X + v 2 * pd φ 2 X := by
  have : v = v 0 • Pi.single 0 1 + v 1 • Pi.single 1 1 + v 2 • Pi.single 2 1 := by
    ext i; /-> i : Fin 3  ⊢ v i = (v 0 • Pi.single 0 1 + v 1 • Pi.single 1 1 + v 2 • Pi.single 2 1) i -/ fin_cases i <;> simp
  conv_lhs => rw [this]
  --> ⊢ (fderiv ℝ φ X) (v 0 • Pi.single 0 1 + v 1 • Pi.single 1 1 + v 2 • Pi.single 2 1) = …
  simp [pd]

lemma continuous_pd {φ : V → ℝ} (h : ContDiff ℝ 1 φ) (k) : Continuous (pd φ k) :=
  (h.continuous_fderiv one_ne_zero).clm_apply continuous_const

@[fun_prop] lemma continuous_duffy {X} [TopologicalSpace X] {a s t : X → ℝ} (ha : Continuous a)
    (hs : Continuous s) (ht : Continuous t) : Continuous fun x => duffy (a x) (s x) (t x) := by
  unfold duffy; /-> ⊢ Continuous[inst✝, _] fun x => ![a x, a x * s x, a x * s x * t x] -/ fun_prop

@[fun_prop] lemma continuous_int {X} [TopologicalSpace X] {f : X → ℝ → ℝ}
    (h : Continuous fun p : X × ℝ => f p.1 p.2) : Continuous fun x => ∫ y in (0:ℝ)..1, f x y :=
  intervalIntegral.continuous_parametric_intervalIntegral_of_continuous' h 0 1

lemma mem_cube {c : V} : c ∈ cube ↔ (0 < c 0 ∧ c 0 < 1) ∧ (0 < c 1 ∧ c 1 < 1) ∧ 0 < c 2 ∧ c 2 < 1 := by
  simp [cube, Fin.forall_fin_succ]
lemma meas_cube : MeasurableSet cube := MeasurableSet.univ_pi fun _ => measurableSet_Ioo
lemma open_K : IsOpen K := by
  refine (isOpen_lt ?_ ?_).and ((isOpen_lt ?_ ?_).and ((isOpen_lt ?_ ?_).and (isOpen_lt ?_ ?_))) <;> fun_prop
lemma meas_K : MeasurableSet K := open_K.measurableSet
lemma cube_sub : cube ⊆ Icc 0 1 := fun _ h => ⟨fun i => (h i trivial).1.le, fun i => (h i trivial).2.le⟩
lemma K_sub : K ⊆ cube := by
  rintro X ⟨a, b, c, d⟩; rw [mem_cube]; /-> X : V;  a : 0 < X 2;  b : X 2 < X 1;  c : X 1 < X 0;  d : X 0 < 1  ⊢ (0 < X 0 ∧ X 0 < 1) ∧ (0 < X 1 ∧ X 1 < 1) ∧ 0 < X 2 ∧ X 2 < 1 -/ grind
lemma int_cube {f : V → ℝ} (h : Continuous f) : Integrable f (volume.restrict cube) :=
  h.integrableOn_Icc.mono_set cube_sub
lemma int_K {f : V → ℝ} (h : Continuous f) : Integrable f (volume.restrict K) :=
  h.integrableOn_Icc.mono_set (K_sub.trans cube_sub)

macro "integrable" : tactic => `(tactic| first
  | (with_reducible apply int_K; fun_prop) | (with_reducible apply int_cube; fun_prop)
  | (with_reducible apply Continuous.intervalIntegrable; fun_prop))

lemma duffy_mem {c : V} (h : c ∈ cube) : duffy (c 0) (c 1) (c 2) ∈ K := by
  obtain ⟨⟨a, a'⟩, ⟨s, s'⟩, t, t'⟩ := mem_cube.1 h
  --> a : 0 < c 0;  a' : c 0 < 1;  s : 0 < c 1;  s' : c 1 < 1;  t : 0 < c 2;  t' : c 2 < 1
  exact ⟨mul_pos (mul_pos a s) t, mul_lt_of_lt_one_right (mul_pos a s) t', mul_lt_of_lt_one_right a s', a'⟩

lemma integral_K (F : V → ℝ) : ∫ X in K, F X = I3 fun a s t => a ^ 2 * s * F (duffy a s t) := by
  have im : (fun c : V => duffy (c 0) (c 1) (c 2)) '' cube = K := by
    refine subset_antisymm (image_subset_iff.2 fun c => duffy_mem) ?_
    --> ⊢ K ⊆ (fun c => duffy (c 0) (c 1) (c 2)) '' cube
    rintro X ⟨a, b, c, d⟩
    --> X : V;  a : 0 < X 2;  b : X 2 < X 1;  c : X 1 < X 0;  d : X 0 < 1
    --> ⊢ X ∈ (fun c => duffy (c 0) (c 1) (c 2)) '' cube
    have h1 := a.trans b; have h0 := h1.trans c
    --> h1 : 0 < X 1;  h0 : 0 < X 0
    refine ⟨![X 0, X 1 / X 0, X 2 / X 1], mem_cube.2 ?_, ?_⟩
    --> ⊢ (0 < ![X 0, X 1 / X 0, X 2 / X 1] 0 ∧ ![X 0, X 1 / X 0, X 2 / X 1] 0 < 1) ∧ (0 < ![X 0, X 1 / X 0, X 2 / X 1] 1 ∧ ![X 0, X 1 / X 0, X 2 / X 1] 1 < 1) ∧ 0 < ![X 0, X 1 / X 0, X 2 / X 1] 2 ∧ ![X 0, X 1 / X 0, X 2 / X 1] 2 < 1
    · simp [div_lt_one, *]
    --> ⊢ (fun c => duffy (c 0) (c 1) (c 2)) ![X 0, X 1 / X 0, X 2 / X 1] = X
    · ext i; /-> i : Fin 3  ⊢ (fun c => duffy (c 0) (c 1) (c 2)) ![X 0, X 1 / X 0, X 2 / X 1] i = X i -/ fin_cases i <;> simp [duffy] <;> field_simp
  let M (c : V) : Matrix (Fin 3) (Fin 3) ℝ := !![1, 0, 0; c 1, c 0, 0; c 1 * c 2, c 0 * c 2, c 0 * c 1]
  rw [← im, integral_image_eq_integral_abs_det_fderiv_smul volume meas_cube
    (f' := fun c => (Matrix.toLin' (M c)).toContinuousLinearMap)]
  --> ⊢ ∫ (x : V) in cube, |(LinearMap.toContinuousLinearMap (Matrix.toLin' (M x))).det| • F (duffy (x 0) (x 1) (x 2)) = …
  · refine setIntegral_congr_fun meas_cube fun c h => ?_
    --> c : V;  h : c ∈ cube
    --> ⊢ |(LinearMap.toContinuousLinearMap (Matrix.toLin' (M c))).det| • F (duffy (c 0) (c 1) (c 2)) = (fun a s t => a ^ 2 * s * F (duffy a s t)) (c 0) (c 1) (c 2)
    obtain ⟨⟨a, a'⟩, ⟨s, s'⟩, t, t'⟩ := mem_cube.1 h
    --> a : 0 < c 0;  a' : c 0 < 1;  s : 0 < c 1;  s' : c 1 < 1;  t : 0 < c 2;  t' : c 2 < 1
    have : (M c).det = c 0 ^ 2 * c 1 := by simp [M, Matrix.det_fin_three]; /-> ⊢ c 0 * (c 0 * c 1) = c 0 ^ 2 * c 1 -/ ring
    simp [this, abs_of_pos s]
  --> ⊢ ∀ x ∈ cube, HasFDerivWithinAt (fun c => duffy (c 0) (c 1) (c 2)) (LinearMap.toContinuousLinearMap (Matrix.toLin' (M x))) cube x
  · intro c _
    --> c : V;  a✝ : c ∈ cube
    --> ⊢ HasFDerivWithinAt (fun c => duffy (c 0) (c 1) (c 2)) (LinearMap.toContinuousLinearMap (Matrix.toLin' (M c))) cube c
    refine HasFDerivAt.hasFDerivWithinAt (hasFDerivAt_pi'' fun i => ?_)
    --> i : Fin 3
    --> ⊢ HasFDerivAt (fun x => duffy (x 0) (x 1) (x 2) i) (ContinuousLinearMap.proj i ∘SL LinearMap.toContinuousLinearMap (Matrix.toLin' (M c))) c
    have h (k) := hasFDerivAt_apply (𝕜 := ℝ) k c
    --> h : ∀ (k : Fin 3), HasFDerivAt (fun f => f k) (ContinuousLinearMap.proj k) c
    fin_cases i
    --> ⊢ HasFDerivAt (fun x => duffy (x 0) (x 1) (x 2) ((fun i => i) ⟨0, ⋯⟩)) (ContinuousLinearMap.proj ((fun i => i) ⟨0, ⋯⟩) ∘SL …) c
    · refine (h 0).congr_fderiv ?_; ext v; /-> v : Fin 3 → ℝ  ⊢ (ContinuousLinearMap.proj 0) v = … v -/ simp [M, dotProduct, Fin.sum_univ_three]
    --> ⊢ HasFDerivAt (fun x => duffy (x 0) (x 1) (x 2) ((fun i => i) ⟨1, ⋯⟩)) (ContinuousLinearMap.proj ((fun i => i) ⟨1, ⋯⟩) ∘SL …) c
    · refine ((h 0).mul (h 1)).congr_fderiv ?_; ext v; simp [M, dotProduct, Fin.sum_univ_three]; /-> v : Fin 3 → ℝ  ⊢ c 0 * v 1 + c 1 * v 0 = c 1 * v 0 + c 0 * v 1 -/ ring
    --> ⊢ HasFDerivAt (fun x => duffy (x 0) (x 1) (x 2) ((fun i => i) ⟨2, ⋯⟩)) (ContinuousLinearMap.proj ((fun i => i) ⟨2, ⋯⟩) ∘SL …) c
    · refine (((h 0).mul (h 1)).mul (h 2)).congr_fderiv ?_; ext v; simp [M, dotProduct, Fin.sum_univ_three]; /-> v : Fin 3 → ℝ  ⊢ c 0 * c 1 * v 2 + (c 2 * (c 0 * v 1) + c 2 * (c 1 * v 0)) = c 1 * c 2 * v 0 + c 0 * c 2 * v 1 + c 0 * c 1 * v 2 -/ ring
  --> ⊢ InjOn (fun c => duffy (c 0) (c 1) (c 2)) cube
  · intro c h d _ e
    --> c : V;  h : c ∈ cube;  d : V;  a✝ : d ∈ cube
    --> e : (fun c => duffy (c 0) (c 1) (c 2)) c = (fun c => duffy (c 0) (c 1) (c 2)) d  ⊢ c = d
    obtain ⟨⟨a, a'⟩, ⟨s, s'⟩, t, t'⟩ := mem_cube.1 h
    --> a : 0 < c 0;  a' : c 0 < 1;  s : 0 < c 1;  s' : c 1 < 1;  t : 0 < c 2;  t' : c 2 < 1
    have e0 : c 0 = d 0 := congrFun e 0
    have e1 : c 0 * c 1 = d 0 * d 1 := congrFun e 1
    have e2 : c 0 * c 1 * c 2 = d 0 * d 1 * d 2 := congrFun e 2
    rw [← e1] at e2; rw [← e0] at e1
    --> e1 : c 0 * c 1 = c 0 * d 1;  e2 : c 0 * c 1 * c 2 = c 0 * c 1 * d 2
    ext i; fin_cases i
    --> ⊢ c ((fun i => i) ⟨0, ⋯⟩) = d ((fun i => i) ⟨0, ⋯⟩)
    exacts [e0, mul_left_cancel₀ a.ne' e1, mul_left_cancel₀ (mul_pos a s).ne' e2]

lemma cube_measure : volume.restrict cube = Measure.pi fun _ : Fin 3 => volume.restrict (Ioc (0:ℝ) 1) := by
  rw [cube, volume_pi, Measure.restrict_pi_pi, restrict_Ioo_eq_restrict_Ioc]

lemma I3_prod (f g h : ℝ → ℝ) : I3 (fun a s t => f a * g s * h t) =
    (∫ x in (0:ℝ)..1, f x) * (∫ x in (0:ℝ)..1, g x) * ∫ x in (0:ℝ)..1, h x := by
  have := integral_fintype_prod_eq_prod ![f, g, h] (μ := fun _ => volume.restrict (Ioc (0:ℝ) 1))
  --> this : (∫ (x : Fin (Nat.succ 0).succ.succ → ℝ), ∏ i, ![f, g, h] i (x i) ∂Measure.pi fun x => volume.restrict (Ioc 0 1)) = ∏ i, ∫ (x : ℝ) in Ioc 0 1, ![f, g, h] i x ∂volume
  simpa [I3, cube_measure, Fin.prod_univ_three, intervalIntegral.integral_of_le] using this

lemma int_prod {f g h : ℝ → ℝ} (hf : IntervalIntegrable f volume 0 1) (hg : IntervalIntegrable g volume 0 1)
    (hh : IntervalIntegrable h volume 0 1) :
    Integrable (fun c : V => f (c 0) * g (c 1) * h (c 2)) (volume.restrict cube) := by
  have := Integrable.fintype_prod (f := ![f, g, h]) (μ := fun _ => volume.restrict (Ioc (0:ℝ) 1))
    (fun i => by fin_cases i; /-> ⊢ Integrable (![f, g, h] ((fun i => i) ⟨0, ⋯⟩)) (volume.restrict (Ioc 0 1)) -/ exacts [hf.1, hg.1, hh.1])
  --> this : Integrable (fun x => ∏ i, ![f, g, h] i (x i)) (Measure.pi fun x => volume.restrict (Ioc 0 1))
  simpa [cube_measure, Fin.prod_univ_three] using this

lemma peel {n} (f : (Fin (n + 1) → ℝ) → ℝ) (hf : Continuous f) :
    ∫ c, f c ∂(Measure.pi fun _ => volume.restrict (Ioc (0:ℝ) 1)) =
    ∫ x in (0:ℝ)..1, ∫ c, f (Matrix.vecCons x c) ∂(Measure.pi fun _ => volume.restrict (Ioc (0:ℝ) 1)) := by
  have m := (measurePreserving_piFinSuccAbove (fun _ : Fin (n + 1) => volume.restrict (Ioc (0:ℝ) 1)) 0).symm
  --> m : MeasurePreserving (⇑(MeasurableEquiv.piFinSuccAbove (fun x => ℝ) 0).symm) ((volume.restrict (Ioc 0 1)).prod (Measure.pi fun j => volume.restrict (Ioc 0 1))) (Measure.pi fun x => volume.restrict (Ioc 0 1))
  rw [← m.integral_comp', integral_prod, intervalIntegral.integral_of_le zero_le_one]
  --> ⊢ (∫ (x : ℝ) in Ioc 0 1, ∫ (y : Fin n → ℝ), f ((MeasurableEquiv.piFinSuccAbove (fun x => ℝ) 0).symm (x, y)) ∂Measure.pi fun j => volume.restrict (Ioc 0 1)) = ∫ (x : ℝ) in Ioc 0 1, … ∂volume
  · simp [MeasurableEquiv.piFinSuccAbove_symm_apply, Fin.insertNthEquiv]; /-> ⊢ (∫ (x : ℝ) in Ioc 0 1, ∫ (y : Fin n → ℝ), f (Fin.cons x y) ∂…) = ∫ (x : ℝ) in Ioc 0 1, ∫ (c : Fin n → ℝ), f (Matrix.vecCons x c) ∂Measure.pi fun j => volume.restrict (Ioc 0 1) ∂volume -/ rfl
  --> ⊢ Integrable (fun x => f ((MeasurableEquiv.piFinSuccAbove (fun x => ℝ) 0).symm x)) ((volume.restrict (Ioc 0 1)).prod (Measure.pi fun j => volume.restrict (Ioc 0 1)))
  · refine m.integrable_comp_of_integrable ?_
    --> ⊢ Integrable f (Measure.pi fun x => volume.restrict (Ioc 0 1))
    rw [← Measure.restrict_pi_pi]
    --> ⊢ Integrable f ((Measure.pi fun x => volume).restrict (univ.pi fun i => Ioc 0 1))
    exact (hf.integrableOn_Icc (a := 0) (b := 1)).mono_set fun _ h =>
      ⟨fun i => (h i trivial).1.le, fun i => (h i trivial).2⟩

lemma I3_iter {f : ℝ → ℝ → ℝ → ℝ} (hf : Continuous fun p : ℝ × ℝ × ℝ => f p.1 p.2.1 p.2.2) :
    I3 f = ∫ a in (0:ℝ)..1, ∫ s in (0:ℝ)..1, ∫ t in (0:ℝ)..1, f a s t := by
  rw [I3, cube_measure, peel _ (by fun_prop)]; congr 1; ext a
  --> a : ℝ
  --> ⊢ (∫ (c : Fin 2 → ℝ), f (Matrix.vecCons a c 0) (Matrix.vecCons a c 1) (Matrix.vecCons a c 2) ∂Measure.pi fun x => volume.restrict (Ioc 0 1)) = ∫ (s : ℝ) (t : ℝ) in 0..1, f a s t
  refine (peel (fun c : Fin 2 → ℝ => f a (c 0) (c 1)) (by fun_prop)).trans ?_; congr 1; ext s
  --> s : ℝ
  --> ⊢ (∫ (c : Fin 1 → ℝ), f a (Matrix.vecCons s c 0) (Matrix.vecCons s c 1) ∂…) = ∫ (t : ℝ) in 0..1, f a s t
  refine (peel (fun c : Fin 1 → ℝ => f a s (c 0)) (by fun_prop)).trans ?_
  --> ⊢ (∫ (x : ℝ) in 0..1, ∫ (c : Fin 0 → ℝ), f a s (Matrix.vecCons x c 0) ∂…) = ∫ (t : ℝ) in 0..1, f a s t
  simp [Measure.real]

lemma deriv_under {f g : ℝ → ℝ → ℝ} (h : ∀ x y, HasDerivAt (f · y) (g x y) x)
    (hf : Continuous fun p : ℝ × ℝ => f p.1 p.2) (hg : Continuous fun p : ℝ × ℝ => g p.1 p.2) (x : ℝ) :
    HasDerivAt (fun x => ∫ y in (0:ℝ)..1, f x y) (∫ y in (0:ℝ)..1, g x y) x := by
  obtain ⟨C, hC⟩ := ((isCompact_closedBall x 1).prod (isCompact_uIcc (a := (0:ℝ)) (b := 1))).exists_bound_of_continuousOn
    hg.continuousOn
  --> C : ℝ;  hC : ∀ x_1 ∈ Metric.closedBall x 1 ×ˢ uIcc 0 1, ‖g x_1.1 x_1.2‖ ≤ C
  exact (intervalIntegral.hasDerivAt_integral_of_dominated_loc_of_deriv_le (F' := g) (bound := fun _ => C)
    (Metric.closedBall_mem_nhds x one_pos) (.of_forall fun x => Continuous.aestronglyMeasurable (by fun_prop))
    (by integrable) (Continuous.aestronglyMeasurable (by fun_prop))
    (.of_forall fun y hy z hz => hC (z, y) ⟨hz, uIoc_subset_uIcc hy⟩) (by simp) (.of_forall fun y _ z _ => h z y)).2

lemma I2_add {f g : ℝ → ℝ → ℝ} (hf : Continuous fun p : ℝ × ℝ => f p.1 p.2)
    (hg : Continuous fun p : ℝ × ℝ => g p.1 p.2) : I2 (fun x y => f x y + g x y) = I2 f + I2 g := by
  unfold I2
  --> ⊢ ∫ (x : ℝ) (y : ℝ) in 0..1, (fun x y => f x y + g x y) x y = (∫ (x : ℝ) (y : ℝ) in 0..1, f x y) + ∫ (x : ℝ) (y : ℝ) in 0..1, g x y
  rw [← intervalIntegral.integral_add (by integrable) (by integrable)]; congr 1; ext x
  --> x : ℝ
  --> ⊢ ∫ (y : ℝ) in 0..1, (fun x y => f x y + g x y) x y = (∫ (y : ℝ) in 0..1, f x y) + ∫ (y : ℝ) in 0..1, g x y
  rw [← intervalIntegral.integral_add (by integrable) (by integrable)]
lemma I2_mul (c : ℝ) (f : ℝ → ℝ → ℝ) : I2 (fun x y => c * f x y) = c * I2 f := by simp [I2]
@[simp] lemma I2_zero : I2 (fun _ _ => 0) = 0 := by simp [I2]

section
variable {f g : ℝ → ℝ → ℝ → ℝ}
lemma ftc1 (h : ∀ a s t, HasDerivAt (f · s t) (g a s t) a) (hf : Continuous fun p : ℝ × ℝ × ℝ => f p.1 p.2.1 p.2.2)
    (hg : Continuous fun p : ℝ × ℝ × ℝ => g p.1 p.2.1 p.2.2) : I3 g = I2 (f 1 · ·) - I2 (f 0 · ·) := by
  rw [I3_iter hg]
  --> ⊢ ∫ (a : ℝ) (s : ℝ) (t : ℝ) in 0..1, g a s t = (I2 fun x1 x2 => f 1 x1 x2) - I2 fun x1 x2 => f 0 x1 x2
  exact intervalIntegral.integral_eq_sub_of_hasDerivAt (fun a _ => deriv_under
    (fun a s => deriv_under (fun a t => h a s t) (by fun_prop) (by fun_prop) a) (by fun_prop) (by fun_prop) a) (by integrable)
lemma ftc2 (h : ∀ a s t, HasDerivAt (f a · t) (g a s t) s) (hf : Continuous fun p : ℝ × ℝ × ℝ => f p.1 p.2.1 p.2.2)
    (hg : Continuous fun p : ℝ × ℝ × ℝ => g p.1 p.2.1 p.2.2) : I3 g = I2 (f · 1 ·) - I2 (f · 0 ·) := by
  rw [I3_iter hg, I2, I2, ← intervalIntegral.integral_sub (by integrable) (by integrable)]; congr 1; ext a
  --> a : ℝ
  --> ⊢ ∫ (s : ℝ) (t : ℝ) in 0..1, g a s t = (∫ (y : ℝ) in 0..1, f a 1 y) - ∫ (y : ℝ) in 0..1, f a 0 y
  exact intervalIntegral.integral_eq_sub_of_hasDerivAt
    (fun s _ => deriv_under (fun s t => h a s t) (by fun_prop) (by fun_prop) s) (by integrable)
lemma ftc3 (h : ∀ a s t, HasDerivAt (f a s ·) (g a s t) t) (hf : Continuous fun p : ℝ × ℝ × ℝ => f p.1 p.2.1 p.2.2)
    (hg : Continuous fun p : ℝ × ℝ × ℝ => g p.1 p.2.1 p.2.2) : I3 g = I2 (f · · 1) - I2 (f · · 0) := by
  rw [I3_iter hg, I2, I2, ← intervalIntegral.integral_sub (by integrable) (by integrable)]; congr 1; ext a
  --> a : ℝ
  --> ⊢ ∫ (s : ℝ) (t : ℝ) in 0..1, g a s t = (∫ (y : ℝ) in 0..1, f a y 1) - ∫ (y : ℝ) in 0..1, f a y 0
  rw [← intervalIntegral.integral_sub (by integrable) (by integrable)]; congr 1; ext s
  --> s : ℝ  ⊢ ∫ (t : ℝ) in 0..1, g a s t = f a s 1 - f a s 0
  exact intervalIntegral.integral_eq_sub_of_hasDerivAt (fun t _ => h a s t) (by integrable)
end

section
variable {φ : V → ℝ} {a s t : ℝ} (h : DifferentiableAt ℝ φ (duffy a s t))
lemma line_deriv {γ : ℝ → V} {x d : ℝ} (h : DifferentiableAt ℝ φ (γ x)) (b v : V) (e : ∀ y, γ y = b + y • v)
    (hd : v 0 * pd φ 0 (γ x) + v 1 * pd φ 1 (γ x) + v 2 * pd φ 2 (γ x) = d) : HasDerivAt (fun y => φ (γ y)) d x := by
  rw [← hd, ← fderiv_eq_pd]
  --> ⊢ HasDerivAt (fun y => φ (γ y)) ((fderiv ℝ φ (γ x)) v) x
  refine h.hasFDerivAt.comp_hasDerivAt x ?_
  --> ⊢ HasDerivAt γ v x
  rw [funext e]; /-> ⊢ HasDerivAt (fun x => b + x • v) v x -/ simpa using ((hasDerivAt_id x).smul_const v).const_add b
include h
lemma chain1 : HasDerivAt (fun a => φ (duffy a s t))
    (pd φ 0 (duffy a s t) + s * pd φ 1 (duffy a s t) + s * t * pd φ 2 (duffy a s t)) a :=
  line_deriv (γ := (duffy · s t)) h 0 ![1, s, s * t] (by simp [duffy, mul_assoc]) (by simp)
lemma chain2 : HasDerivAt (fun s => φ (duffy a s t)) (a * pd φ 1 (duffy a s t) + a * t * pd φ 2 (duffy a s t)) s :=
  line_deriv (γ := (duffy a · t)) h ![a, 0, 0] ![0, a, a * t] (by simp [duffy]; grind) (by simp)
lemma chain3 : HasDerivAt (fun t => φ (duffy a s t)) (a * s * pd φ 2 (duffy a s t)) t :=
  line_deriv (γ := (duffy a s ·)) h ![a, a * s, 0] ![0, 0, a * s] (by simp [duffy]; grind) (by simp)
end

/-- The divergence theorem on the tetrahedron, for fluxes `F`, `G` and `H` in Duffy's coordinates. -/
lemma green {φ : V → ℝ} (hφ : ContDiff ℝ 1 φ) (F G H F' G' H' : ℝ → ℝ → ℝ → ℝ)
    (dF : ∀ a s t, HasDerivAt (F · s t) (F' a s t) a) (dG : ∀ a s t, HasDerivAt (G a · t) (G' a s t) s)
    (dH : ∀ a s t, HasDerivAt (H a s ·) (H' a s t) t)
    (hc : ∀ f ∈ [F, G, H, F', G', H'], Continuous fun p : ℝ × ℝ × ℝ => f p.1 p.2.1 p.2.2) :
    I3 (fun a s t => (F' a s t + G' a s t + H' a s t) * φ (duffy a s t) + F a s t * pd φ 0 (duffy a s t)
      + (s * F a s t + a * G a s t) * pd φ 1 (duffy a s t)
      + (s * t * F a s t + a * t * G a s t + a * s * H a s t) * pd φ 2 (duffy a s t)) =
    (I2 (fun x y => F 1 x y * φ (duffy 1 x y)) - I2 (fun x y => F 0 x y * φ (duffy 0 x y))) +
    (I2 (fun x y => G x 1 y * φ (duffy x 1 y)) - I2 (fun x y => G x 0 y * φ (duffy x 0 y))) +
    (I2 (fun x y => H x y 1 * φ (duffy x y 1)) - I2 (fun x y => H x y 0 * φ (duffy x y 0))) := by
  simp only [List.forall_mem_cons] at hc
  --> hc : (Continuous fun p => F p.1 p.2.1 p.2.2) ∧ (Continuous fun p => G p.1 p.2.1 p.2.2) ∧ (Continuous fun p => H p.1 p.2.1 p.2.2) ∧ (Continuous fun p => F' p.1 p.2.1 p.2.2) ∧ (Continuous fun p => G' p.1 p.2.1 p.2.2) ∧ (Continuous fun p => H' p.1 p.2.1 p.2.2) ∧ ∀ x ∈ [], Continuous fun p => x p.1 p.2.1 p.2.2
  obtain ⟨c1, c2, c3, c4, c5, c6, -⟩ := hc
  --> c1 : Continuous fun p => F p.1 p.2.1 p.2.2;  c2 : Continuous fun p => G p.1 p.2.1 p.2.2
  --> c3 : Continuous fun p => H p.1 p.2.1 p.2.2;  c4 : Continuous fun p => F' p.1 p.2.1 p.2.2
  --> c5 : Continuous fun p => G' p.1 p.2.1 p.2.2;  c6 : Continuous fun p => H' p.1 p.2.1 p.2.2
  have c := hφ.continuous; have c' := continuous_pd hφ; have d := hφ.differentiable one_ne_zero
  --> c : Continuous φ;  c' : ∀ (k : Fin 3), Continuous (pd φ k);  d : Differentiable ℝ φ
  rw [← ftc1 (fun a s t => (dF a s t).fun_mul (chain1 (d (duffy a s t)))) (by fun_prop) (by fun_prop),
    ← ftc2 (fun a s t => (dG a s t).fun_mul (chain2 (d (duffy a s t)))) (by fun_prop) (by fun_prop),
    ← ftc3 (fun a s t => (dH a s t).fun_mul (chain3 (d (duffy a s t)))) (by fun_prop) (by fun_prop)]
  --> ⊢ … = ((I3 fun a s t => F' a s t * φ (duffy a s t) + F a s t * (pd φ 0 (duffy a s t) + s * pd φ 1 (duffy a s t) + s * t * pd φ 2 (duffy a s t))) + I3 fun a s t => G' a s t * φ (duffy a s t) + G a s t * (a * pd φ 1 (duffy a s t) + a * t * pd φ 2 (duffy a s t))) + I3 fun a s t => H' a s t * φ (duffy a s t) + H a s t * (a * s * pd φ 2 (duffy a s t))
  unfold I3
  --> ⊢ ∫ (c : V) in cube, (fun a s t => …) (c 0) (c 1) (c 2) = ((∫ (c : V) in cube, (fun a s t => …) (c 0) (c 1) (c 2)) + ∫ (c : V) in cube, (fun a s t => …) (c 0) (c 1) (c 2)) + ∫ (c : V) in cube, (fun a s t => …) (c 0) (c 1) (c 2)
  rw [← integral_add (by integrable) (by integrable), ← integral_add (by integrable) (by integrable)]
  --> ⊢ … = ∫ (a : V) in cube, … (a 0) (a 1) (a 2) + … (a 0) (a 1) (a 2) + … (a 0) (a 1) (a 2)
  congr 1; ext c; /-> c : V  ⊢ … = … (c 0) (c 1) (c 2) + … (c 0) (c 1) (c 2) + … (c 0) (c 1) (c 2) -/ ring

lemma integral_affine (M : Matrix (Fin 3) (Fin 3) ℝ) (hM : M.det ≠ 0) (b : V) (F : V → ℝ) :
    ∫ X, F X = |M.det| * ∫ Y, F (b + M.mulVec Y) := by
  have := integral_image_eq_integral_abs_det_fderiv_smul volume MeasurableSet.univ (f := fun Y : V => b + M.mulVec Y)
    (f' := fun _ => (Matrix.toLin' M).toContinuousLinearMap)
    (fun _ _ => (Matrix.toLin' M).toContinuousLinearMap.hasFDerivWithinAt.const_add b)
    (fun x _ y _ e => Matrix.mulVec_injective_of_isUnit (M.isUnit_iff_isUnit_det.2 hM.isUnit) (add_left_cancel e)) F
  --> this : ∫ (x : V) in (fun Y => b + M.mulVec Y) '' univ, F x = ∫ (x : V) in univ, |(LinearMap.toContinuousLinearMap (Matrix.toLin' M)).det| • F (b + M.mulVec x)
  rw [image_univ_of_surjective] at this
  --> this : ∫ (x : V) in univ, F x = …
  · simpa [integral_const_mul] using this
  --> ⊢ Function.Surjective fun Y => b + M.mulVec Y
  · exact fun X => ⟨M⁻¹.mulVec (X - b), by simp [Matrix.mul_nonsing_inv _ hM.isUnit]⟩

/-- `T` is affine, and multiplies volumes by `d`. -/
def Aff (T : V → V) (d : ℝ) : Prop := ∃ (M : Matrix (Fin 3) (Fin 3) ℝ) (b : V), |M.det| = d ∧ ∀ Y, T Y = b + M.mulVec Y

lemma Aff.integral {T d} (h : Aff T d) (hd : d ≠ 0) (F : V → ℝ) : ∫ X, F X = d * ∫ Y, F (T Y) := by
  obtain ⟨M, b, rfl, h⟩ := h
  --> M : Matrix (Fin 3) (Fin 3) ℝ;  b : V;  h : ∀ (Y : V), T Y = b + M.mulVec Y;  hd : |M.det| ≠ 0
  --> ⊢ ∫ (X : V), F X = |M.det| * ∫ (Y : V), F (T Y)
  simp only [h]; /-> ⊢ ∫ (X : V), F X = |M.det| * ∫ (Y : V), F (b + M.mulVec Y) -/ exact integral_affine M (by simpa using hd) b F

lemma ae_off_plane (p q r c : ℝ) (h : p ≠ 0 ∨ q ≠ 0 ∨ r ≠ 0) : ∀ᵐ X : V, p * X 0 + q * X 1 + r * X 2 ≠ c := by
  let L : V →ₗ[ℝ] ℝ := p • LinearMap.proj 0 + q • LinearMap.proj 1 + r • LinearMap.proj 2
  refine (ae_comp_linearMap_mem_iff L volume volume (s := {c}ᶜ) (fun y => ?_) (by simp)).2 (by simp [ae_iff])
  --> y : ℝ  ⊢ ∃ a, L a = y
  rcases h with h | h | h
  --> h : p ≠ 0
  exacts [⟨![y / p, 0, 0], by simp [L]; field_simp⟩, ⟨![0, y / q, 0], by simp [L]; /-> h : q ≠ 0  ⊢ q * (y / q) = y -/ field_simp⟩,
    ⟨![0, 0, y / r], by simp [L]; /-> h : r ≠ 0  ⊢ r * (y / r) = y -/ field_simp⟩]

def chi (x y z : ℝ) : ℝ := if 0 < z ∧ z < y ∧ y < x ∧ x < 1 then 1 else 0

/-- Splits an integral over tetrahedra that tile the integrand's support. -/
lemma tiling {ι} (S : Finset ι) (T g : ι → V → V) {d : ℝ} (hd : d ≠ 0) (hT : ∀ e ∈ S, Aff (T e) d)
    (hg : ∀ e, Continuous (g e)) (inv : ∀ e ∈ S, ∀ Y, g e (T e Y) = Y) {F : V → ℝ} (hF : Integrable F)
    (h : ∀ᵐ X, F X ≠ 0 → ∑ e ∈ S, chi (g e X 0) (g e X 1) (g e X 2) = 1) :
    ∫ X, F X = d * ∑ e ∈ S, ∫ Y in K, F (T e Y) := by
  have : ∫ X, F X = ∫ X, ∑ e ∈ S, (g e ⁻¹' K).indicator F X := by
    refine integral_congr_ae (h.mono fun X h => ?_)
    --> X : V;  h : F X ≠ 0 → ∑ e ∈ S, chi (g e X 0) (g e X 1) (g e X 2) = 1
    --> ⊢ F X = (fun X => ∑ e ∈ S, (g e ⁻¹' K).indicator F X) X
    have : ∀ e, (g e ⁻¹' K).indicator F X = chi (g e X 0) (g e X 1) (g e X 2) * F X := by
      intro e; unfold chi; split_ifs with m
      --> e : ι;  m : 0 < g e X 2 ∧ g e X 2 < g e X 1 ∧ g e X 1 < g e X 0 ∧ g e X 0 < 1
      --> ⊢ (g e ⁻¹' K).indicator F X = 1 * F X
      · rw [indicator_of_mem (by exact m), one_mul]
      --> e : ι;  m : ¬(0 < g e X 2 ∧ g e X 2 < g e X 1 ∧ g e X 1 < g e X 0 ∧ g e X 0 < 1)
      --> ⊢ (g e ⁻¹' K).indicator F X = 0 * F X
      · rw [indicator_of_notMem (by exact m), zero_mul]
    simp only [this, ← Finset.sum_mul]; /-> ⊢ F X = (∑ i ∈ S, chi (g i X 0) (g i X 1) (g i X 2)) * F X -/ grind
  rw [this, integral_finsetSum _ fun e _ => hF.indicator ((hg e).measurable meas_K), Finset.mul_sum]
  --> ⊢ ∑ i ∈ S, ∫ (a : V), (g i ⁻¹' K).indicator F a = ∑ i ∈ S, d * ∫ (Y : V) in K, F (T i Y)
  refine Finset.sum_congr rfl fun e he => ?_
  --> e : ι;  he : e ∈ S  ⊢ ∫ (a : V), (g e ⁻¹' K).indicator F a = d * ∫ (Y : V) in K, F (T e Y)
  rw [(hT e he).integral hd, ← integral_indicator meas_K]
  --> ⊢ d * ∫ (Y : V), (g e ⁻¹' K).indicator F (T e Y) = d * ∫ (x : V), K.indicator (fun Y => F (T e Y)) x ∂volume
  congr 2; ext Y
  --> Y : V  ⊢ (g e ⁻¹' K).indicator F (T e Y) = K.indicator (fun Y => F (T e Y)) Y
  by_cases m : Y ∈ K <;> simp [inv e he, m]

lemma tiling_on {ι} (S : Finset ι) (T g : ι → V → V) {d : ℝ} (hd : d ≠ 0) (hT : ∀ e ∈ S, Aff (T e) d)
    (hg : ∀ e, Continuous (g e)) (inv : ∀ e ∈ S, ∀ Y, g e (T e Y) = Y) {F : V → ℝ} {A : Set V} (hA : MeasurableSet A)
    (hF : IntegrableOn F A) (sub : ∀ e ∈ S, ∀ Y ∈ K, T e Y ∈ A)
    (h : ∀ᵐ X, X ∈ A → ∑ e ∈ S, chi (g e X 0) (g e X 1) (g e X 2) = 1) :
    ∫ X in A, F X = d * ∑ e ∈ S, ∫ Y in K, F (T e Y) := by
  rw [← integral_indicator hA, tiling S T g hd hT hg inv (hF.integrable_indicator hA)
    (h.mono fun X h n => h (mem_of_indicator_ne_zero n))]
  --> ⊢ d * ∑ e ∈ S, ∫ (Y : V) in K, A.indicator F (T e Y) = d * ∑ e ∈ S, ∫ (Y : V) in K, F (T e Y)
  congr 1
  --> ⊢ ∑ e ∈ S, ∫ (Y : V) in K, A.indicator F (T e Y) = ∑ e ∈ S, ∫ (Y : V) in K, F (T e Y)
  exact Finset.sum_congr rfl fun e he => setIntegral_congr_fun meas_K fun Y hY => indicator_of_mem (sub e he Y hY) _

/-- The density of the bilinear form of `H - ρ`, for a Laplacian with the weights `w`. -/
def dens (w : V) (ρ : ℝ) (φ χ : V → ℝ) (X : V) : ℝ := ∑ k, w k * pd φ k X * pd χ k X - ρ * φ X * χ X
def B (w : V) (ρ : ℝ) (φ χ : V → ℝ) : ℝ := ∫ X in K, dens w ρ φ χ X
/-- A smooth function that vanishes on the two hard walls of the tetrahedron. It is free on the two mirror planes. -/
def Adm (φ : V → ℝ) : Prop := ContDiff ℝ 1 φ ∧ ∀ X : V, X 0 = 1 ∨ X 0 = X 1 → φ X = 0
/-- The second eigenvalue on the tetrahedron is at least `ρ`, stated as a reversed Cauchy-Schwarz inequality. -/
def Gap (w : V) (ρ : ℝ) : Prop :=
  ∀ φ χ, Adm φ → Adm χ → B w ρ φ φ < 0 → B w ρ φ φ * B w ρ χ χ ≤ B w ρ φ χ ^ 2

lemma continuous_dens {φ χ : V → ℝ} (h : ContDiff ℝ 1 φ) (h' : ContDiff ℝ 1 χ) (w ρ) : Continuous (dens w ρ φ χ) := by
  have := h.continuous; have := h'.continuous; have := continuous_pd h; have := continuous_pd h'
  --> this✝² : Continuous φ;  this✝¹ : Continuous χ;  this✝ : ∀ (k : Fin 3), Continuous (pd φ k)
  --> this : ∀ (k : Fin 3), Continuous (pd χ k)
  unfold dens; /-> ⊢ Continuous fun X => ∑ k, w k * pd φ k X * pd χ k X - ρ * φ X * χ X -/ fun_prop

end Dot
end

/-! ## The Crouzeix-Raviart element: the interpolation constant and the inequality of Carstensen, Gedicke and Liu -/
noncomputable section
namespace Dot
open Set Filter Topology

lemma sq_le_of_quadratic {a b c : ℝ} (h : ∀ z : ℝ, 2 * z * b ≤ z ^ 2 * a + c) : b ^ 2 ≤ a * c := by
  have := discrim_le_zero (a := a) (b := -2 * b) (c := c) fun z => by linarith [h z]
  unfold discrim at this; linarith

/-- The mean on `[0, 1]` with the weight `x ^ p`. -/
def av (p : ℕ) (f : ℝ → ℝ) : ℝ := ∫ x in (0:ℝ)..1, (p + 1) * x ^ p * f x

@[fun_prop] lemma continuous_av {X} [TopologicalSpace X] {f : X → ℝ → ℝ} (p)
    (h : Continuous fun p : X × ℝ => f p.1 p.2) : Continuous fun x => av p (f x) := by unfold av; /-> ⊢ Continuous[inst✝, _] fun x => ∫ (x_1 : ℝ) in 0..1, (↑p + 1) * x_1 ^ p * f x x_1 -/ fun_prop
lemma av_add {p} {f g : ℝ → ℝ} (hf : Continuous f) (hg : Continuous g) : av p (fun x => f x + g x) = av p f + av p g := by
  simp only [av, mul_add]; /-> ⊢ ∫ (x : ℝ) in 0..1, (↑p + 1) * x ^ p * f x + (↑p + 1) * x ^ p * g x = (∫ (x : ℝ) in 0..1, (↑p + 1) * x ^ p * f x) + ∫ (x : ℝ) in 0..1, (↑p + 1) * x ^ p * g x -/ exact intervalIntegral.integral_add (by integrable) (by integrable)
lemma av_mul {p} (c : ℝ) (f : ℝ → ℝ) : av p (fun x => c * f x) = c * av p f := by
  simp only [av, ← intervalIntegral.integral_const_mul]; congr 1; ext; /-> ⊢ (↑p + 1) * x✝ ^ p * (c * f x✝) = c * ((↑p + 1) * x✝ ^ p * f x✝) -/ ring
lemma av_const {p} (c : ℝ) : av p (fun _ => c) = c := by simp [av]; /-> ⊢ (↑p + 1) * (↑p + 1)⁻¹ * c = c -/ field_simp
lemma av_mono {p} {f g : ℝ → ℝ} (h : ∀ x, f x ≤ g x) (hf : Continuous f) (hg : Continuous g) : av p f ≤ av p g :=
  intervalIntegral.integral_mono_on zero_le_one (by integrable) (by integrable) fun x ⟨hx, _⟩ => by gcongr; /-> ⊢ f x ≤ g x -/ exact h x
lemma av_sq {p} {f : ℝ → ℝ} (hf : Continuous f) : av p f ^ 2 ≤ av p fun x => f x ^ 2 := by
  have := av_mono (p := p) (fun x => two_mul_le_add_sq (av p f) (f x)) (by fun_prop) (by fun_prop)
  --> this : (av p fun x => 2 * av p f * f x) ≤ av p fun x => av p f ^ 2 + f x ^ 2
  rw [av_mul, av_add (by fun_prop) (by fun_prop), av_const] at this; /-> this : 2 * av p f * av p f ≤ av p f ^ 2 + av p fun x => f x ^ 2 -/ linarith
lemma av_deriv {p} {f g : ℝ → ℝ → ℝ} (h : ∀ x y, HasDerivAt (f · y) (g x y) x)
    (hf : Continuous fun p : ℝ × ℝ => f p.1 p.2) (hg : Continuous fun p : ℝ × ℝ => g p.1 p.2) (x : ℝ) :
    HasDerivAt (fun x => av p (f x)) (av p (g x)) x :=
  deriv_under (fun x y => (h x y).const_mul ((p + 1) * y ^ p)) (by fun_prop) (by fun_prop) x

lemma poincare1 (p : ℕ) {f g : ℝ → ℝ} (q : ℝ → ℝ) (h : ∀ x, HasDerivAt f (g x) x) (hq : ∀ x, g x ^ 2 ≤ q x)
    (cq : Continuous q) : av p (fun x => f x ^ 2) ≤ av p f ^ 2 + av p fun x => x * (1 - x) / (p + 2) * q x := by
  obtain ⟨G, hG⟩ : ∃ G : ℝ → ℝ, ∀ x, HasDerivAt G (q x) x := ⟨_, fun x => (cq.integral_hasStrictDerivAt 0 x).hasDerivAt⟩
  have cf : Continuous f := continuous_iff_continuousAt.2 fun x => (h x).continuousAt
  have cG : Continuous G := continuous_iff_continuousAt.2 fun x => (hG x).continuousAt
  have key (x y) : (f x - f y) ^ 2 ≤ (x - y) * (G x - G y) := by
    wlog le : y ≤ x generalizing x y
    --> this : ∀ (x y : ℝ), y ≤ x → (f x - f y) ^ 2 ≤ (x - y) * (G x - G y);  le : ¬y ≤ x
    · linarith [this y x (by linarith)]
    --> le : y ≤ x
    refine sq_le_of_quadratic fun z => ?_
    --> z : ℝ  ⊢ 2 * z * (f x - f y) ≤ z ^ 2 * (x - y) + (G x - G y)
    have := monotone_of_hasDerivAt_nonneg (fun x => (((hasDerivAt_id' x).const_mul (z ^ 2)).fun_add (hG x)).fun_sub
      ((h x).const_mul (2 * z))) (fun x => by simp; nlinarith [hq x, sq_nonneg (z - g x)]) le
    --> this : (fun i => z ^ 2 * i + G i - 2 * z * f i) y ≤ (fun i => z ^ 2 * i + G i - 2 * z * f i) x
    simp only at this; /-> this : z ^ 2 * y + G y - 2 * z * f y ≤ z ^ 2 * x + G x - 2 * z * f x -/ linarith
  set m := av p fun x => x with hm
  have k1 (x) : f x ^ 2 + av p (fun y => f y ^ 2) + av p G * x + m * G x ≤
      2 * av p f * f x + x * G x + av p fun y => y * G y := by
    have := av_mono (p := p) (f := fun y => f x ^ 2 + f y ^ 2 + x * G y + G x * y)
      (g := fun y => 2 * f x * f y + x * G x + y * G y) (fun y => by linarith [key x y]) (by fun_prop) (by fun_prop)
    --> this : (av p fun y => f x ^ 2 + f y ^ 2 + x * G y + G x * y) ≤ av p fun y => 2 * f x * f y + x * G x + y * G y
    simp (disch := fun_prop) only [av_add, av_mul, av_const, av_mul _ fun x => x] at this; /-> this : ((f x ^ 2 + av p fun x => f x ^ 2) + x * av p G + G x * av p fun x => x) ≤ 2 * f x * av p f + x * G x + av p fun x => x * G x -/ linarith
  have k2 := av_mono (p := p) k1 (by fun_prop) (by fun_prop)
  --> k2 : (av p fun x => (f x ^ 2 + av p fun y => f y ^ 2) + av p G * x + m * G x) ≤ av p fun x => 2 * av p f * f x + x * G x + av p fun y => y * G y
  simp (disch := fun_prop) only [av_add, av_mul, av_const, av_mul _ fun x => x] at k2
  --> k2 : (((av p fun x => f x ^ 2) + av p fun x => f x ^ 2) + av p G * av p fun x => x) + m * av p G ≤ (2 * av p f * av p f + av p fun x => x * G x) + av p fun x => x * G x
  have em : m = (p + 1) / (p + 2) := by simp [hm, av, mul_assoc, ← pow_succ]; /-> ⊢ (↑p + 1) * (↑p + 1 + 1)⁻¹ = (↑p + 1) / (↑p + 2) -/ ring
  have parts : av p (fun x => x * (1 - x) / (p + 2) * q x + m * G x + (-1) * (x * G x)) = 0 := by
    rw [av, intervalIntegral.integral_eq_sub_of_hasDerivAt (f := fun x => m * (x ^ (p + 1) - x ^ (p + 2)) * G x) _ (by integrable)]
    --> ⊢ m * (1 ^ (p + 1) - 1 ^ (p + 2)) * G 1 - m * (0 ^ (p + 1) - 0 ^ (p + 2)) * G 0 = 0
    · simp
    --> ⊢ ∀ x ∈ uIcc 0 1, HasDerivAt (fun x => m * (x ^ (p + 1) - x ^ (p + 2)) * G x) ((↑p + 1) * x ^ p * (… + -1 * (x * G x))) x
    · intro x _
      --> x : ℝ;  a✝ : x ∈ uIcc 0 1
      refine ((((hasDerivAt_pow _ x).fun_sub (hasDerivAt_pow _ x)).const_mul m).fun_mul (hG x)).congr_deriv ?_
      --> ⊢ m * (↑(p + 1) * x ^ (p + 1 - 1) - ↑(p + 2) * x ^ (p + 2 - 1)) * G x + m * (x ^ (p + 1) - x ^ (p + 2)) * q x = (↑p + 1) * x ^ p * …
      simp [em]; field_simp; /-> ⊢ ((↑p + 1) * x ^ p - (↑p + 2) * x ^ (p + 1)) * G x + (x ^ (p + 1) - x ^ (p + 2)) * q x = x ^ p * (q x * x * (1 - x) + (↑p + 1) * G x + -((↑p + 2) * G x * x)) -/ ring
  simp (disch := fun_prop) only [av_add, av_mul] at parts
  --> parts : ((av p fun x => x * (1 - x) / (↑p + 2) * q x) + m * av p G + -1 * av p fun x => x * G x) = 0
  linarith

lemma integral_K_av {F : V → ℝ} (h : Continuous F) :
    6 * ∫ X in K, F X = av 2 fun a => av 1 fun s => av 0 fun t => F (duffy a s t) := by
  rw [integral_K, I3_iter (by fun_prop)]
  --> ⊢ 6 * ∫ (a : ℝ) (s : ℝ) (t : ℝ) in 0..1, a ^ 2 * s * F (duffy a s t) = …
  simp only [av, ← intervalIntegral.integral_const_mul]
  --> ⊢ ∫ (x : ℝ) (x_1 : ℝ) (x_2 : ℝ) in 0..1, 6 * (x ^ 2 * x_1 * F (duffy x x_1 x_2)) = ∫ (x : ℝ) (x_1 : ℝ) (x_2 : ℝ) in 0..1, (↑2 + 1) * x ^ 2 * ((↑1 + 1) * x_1 ^ 1 * ((↑0 + 1) * x_2 ^ 0 * F (duffy x x_1 x_2)))
  congr 1; ext a; congr 1; ext s; congr 1; ext t; push_cast; /-> a s t : ℝ  ⊢ 6 * (a ^ 2 * s * F (duffy a s t)) = (2 + 1) * a ^ 2 * ((1 + 1) * s ^ 1 * ((0 + 1) * t ^ 0 * F (duffy a s t))) -/ ring

lemma trace_bound {a s t : ℝ} (x y z : ℝ) (a0 : 0 < a) (a1 : a < 1) (s0 : 0 < s) (s1 : s < 1) (t0 : 0 < t) (t1 : t < 1) :
    a * (1 - a) / 4 * (x + s * y + s * t * z) ^ 2 + s * (1 - s) / 3 * (a * y + a * t * z) ^ 2
      + t * (1 - t) / 2 * (a * s * z) ^ 2 ≤ 0.205 * (x ^ 2 + y ^ 2 + z ^ 2) := by
  have a2 := sub_pos.2 a1; have s2 := sub_pos.2 s1; have t2 := sub_pos.2 t1
  --> a2 : 0 < 1 - a;  s2 : 0 < 1 - s;  t2 : 0 < 1 - t
  have h1 : (x + s * y + s * t * z) ^ 2 ≤ (1 + s ^ 2 + s ^ 2 * t ^ 2) * (x ^ 2 + y ^ 2 + z ^ 2) := by
    linarith [sq_nonneg (s * x - y), sq_nonneg (s * t * x - z), sq_nonneg (s * t * y - s * z)]
  have h2 : (a * y + a * t * z) ^ 2 ≤ a ^ 2 * (1 + t ^ 2) * (x ^ 2 + y ^ 2 + z ^ 2) := by
    linarith [sq_nonneg (a * x), sq_nonneg (a * t * x), sq_nonneg (a * t * y - a * z)]
  have h3 : (a * s * z) ^ 2 ≤ a ^ 2 * s ^ 2 * (x ^ 2 + y ^ 2 + z ^ 2) := by
    linarith [sq_nonneg (a * s * x), sq_nonneg (a * s * y)]
  obtain ⟨b, hb⟩ : ∃ b, b = s * (1 - s) * (1 + t ^ 2) / 3 + s ^ 2 * t * (1 - t) / 2 := ⟨_, rfl⟩
  have b0 : 0 ≤ b := by rw [hb]; /-> ⊢ 0 ≤ s * (1 - s) * (1 + t ^ 2) / 3 + s ^ 2 * t * (1 - t) / 2 -/ positivity
  have b1 : b ≤ 1 / 6 := by
    have : 0 ≤ (1 - (1 + t ^ 2) * s) ^ 2 + s ^ 2 * (1 - t) * ((1 - t) ^ 2 + t ^ 3) := by positivity
    linarith
  have b2 : (1 + s ^ 2 + s ^ 2 * t ^ 2) / 4 ≤ 3 / 4 - b := by
    have : 0 ≤ s ^ 2 * (1 - t) ^ 2 / 4 + s * (1 - s) * (1 - t) * (1 + t) / 3 + (1 - s) * (2 + (1 - s)) / 6 := by positivity
    linarith
  have b3 : a * (1 - a) * ((1 + s ^ 2 + s ^ 2 * t ^ 2) / 4) + a ^ 2 * b ≤ 0.205 := by
    grw [b2]
    --> ⊢ a * (1 - a) * (3 / 4 - b) + a ^ 2 * b ≤ 0.205
    nlinarith [mul_nonneg b0 (sq_nonneg (a - 0.7)), mul_nonneg (sub_nonneg.2 b1) (sq_nonneg (a - 0.5))]
  grw [h1, h2, h3, ← b3, hb]; /-> ⊢ a * (1 - a) / 4 * ((1 + s ^ 2 + s ^ 2 * t ^ 2) * (x ^ 2 + y ^ 2 + z ^ 2)) + s * (1 - s) / 3 * (a ^ 2 * (1 + t ^ 2) * (x ^ 2 + y ^ 2 + z ^ 2)) + t * (1 - t) / 2 * (a ^ 2 * s ^ 2 * (x ^ 2 + y ^ 2 + z ^ 2)) ≤ (a * (1 - a) * ((1 + s ^ 2 + s ^ 2 * t ^ 2) / 4) + a ^ 2 * (s * (1 - s) * (1 + t ^ 2) / 3 + s ^ 2 * t * (1 - t) / 2)) * (x ^ 2 + y ^ 2 + z ^ 2) -/ linarith

/-- Poincaré's inequality on the reference tetrahedron. -/
lemma poincare {e : V → ℝ} (he : ContDiff ℝ 1 e) :
    ∫ X in K, e X ^ 2 ≤ 6 * (∫ X in K, e X) ^ 2 + 0.205 * ∫ X in K, (pd e 0 X ^ 2 + pd e 1 X ^ 2 + pd e 2 X ^ 2) := by
  have c := he.continuous; have c' := continuous_pd he; have d := he.differentiable one_ne_zero
  --> c : Continuous e;  c' : ∀ (k : Fin 3), Continuous (pd e k);  d : Differentiable ℝ e
  have p3 (a s) := poincare1 0 _ (fun t => chain3 (d (duffy a s t))) (fun _ => le_rfl) (by fun_prop)
  --> p3 : ∀ (a s : ℝ), (av 0 fun x => e (duffy a s x) ^ 2) ≤ (av 0 fun t => e (duffy a s t)) ^ 2 + av 0 fun x => x * (1 - x) / (↑0 + 2) * (a * s * pd e 2 (duffy a s x)) ^ 2
  have p2 (a) := poincare1 1 _ (av_deriv (p := 0) (fun s t => chain2 (d (duffy a s t))) (by fun_prop) (by fun_prop))
    (fun _ => av_sq (by fun_prop)) (by fun_prop)
  --> p2 : ∀ (a : ℝ), (av 1 fun x => (av 0 fun t => e (duffy a x t)) ^ 2) ≤ (av 1 fun x => av 0 fun t => e (duffy a x t)) ^ 2 + av 1 fun x => x * (1 - x) / (↑1 + 2) * av 0 fun x_1 => (a * pd e 1 (duffy a x x_1) + a * x_1 * pd e 2 (duffy a x x_1)) ^ 2
  have p1 := poincare1 2 _ (av_deriv (p := 1) (fun a s => av_deriv (p := 0) (fun a t => chain1 (d (duffy a s t)))
    (by fun_prop) (by fun_prop) a) (by fun_prop) (by fun_prop))
    (fun _ => (av_sq (by fun_prop)).trans (av_mono (fun _ => av_sq (by fun_prop)) (by fun_prop) (by fun_prop))) (by fun_prop)
  --> p1 : (av 2 fun x => (av 1 fun s => av 0 fun t => e (duffy x s t)) ^ 2) ≤ (av 2 fun x => av 1 fun s => av 0 fun t => e (duffy x s t)) ^ 2 + av 2 fun x => x * (1 - x) / (↑2 + 2) * av 1 fun x_1 => av 0 fun x_2 => (pd e 0 (duffy x x_1 x_2) + x_1 * pd e 1 (duffy x x_1 x_2) + x_1 * x_2 * pd e 2 (duffy x x_1 x_2)) ^ 2
  replace p2 := av_mono (p := 2) p2 (by fun_prop) (by fun_prop)
  --> p2 : (av 2 fun x => av 1 fun x_1 => (av 0 fun t => e (duffy x x_1 t)) ^ 2) ≤ av 2 fun x => (av 1 fun x_1 => av 0 fun t => e (duffy x x_1 t)) ^ 2 + av 1 fun x_1 => x_1 * (1 - x_1) / (↑1 + 2) * av 0 fun x_2 => (x * pd e 1 (duffy x x_1 x_2) + x * x_2 * pd e 2 (duffy x x_1 x_2)) ^ 2
  replace p3 := av_mono (p := 2) (fun a => av_mono (p := 1) (p3 a) (by fun_prop) (by fun_prop)) (by fun_prop) (by fun_prop)
  --> p3 : (av 2 fun a => av 1 fun x => av 0 fun x_1 => e (duffy a x x_1) ^ 2) ≤ av 2 fun a => av 1 fun x => (av 0 fun t => e (duffy a x t)) ^ 2 + av 0 fun x_1 => x_1 * (1 - x_1) / (↑0 + 2) * (a * x * pd e 2 (duffy a x x_1)) ^ 2
  simp (disch := fun_prop) only [av_add] at p2 p3
  --> p2 : … ≤ (av 2 fun x => …) + av 2 fun x => …
  --> p3 : … ≤ (av 2 fun x => av 1 fun x_1 => (av 0 fun t => e (duffy x x_1 t)) ^ 2) + av 2 fun x => av 1 fun x_1 => av 0 fun x_2 => x_2 * (1 - x_2) / (↑0 + 2) * (x * x_1 * pd e 2 (duffy x x_1 x_2)) ^ 2
  have mono {p} {f g : ℝ → ℝ} (h : ∀ x ∈ Ioo 0 1, f x ≤ g x) (hf : Continuous f) (hg : Continuous g) : av p f ≤ av p g :=
    intervalIntegral.integral_mono_on_of_le_Ioo zero_le_one (by integrable) (by integrable) fun x hx => by
      --> p : ℕ;  f g : ℝ → ℝ;  h : ∀ x ∈ Ioo 0 1, f x ≤ g x;  hf : Continuous f;  hg : Continuous g;  x : ℝ
      --> hx : x ∈ Ioo 0 1  ⊢ (↑p + 1) * x ^ p * f x ≤ (↑p + 1) * x ^ p * g x
      have := hx.1; gcongr; /-> this : 0 < x  ⊢ f x ≤ g x -/ exact h x hx
  have tr := mono (p := 2) (fun a ha => mono (p := 1) (fun s hs => mono (p := 0) (fun t ht =>
    trace_bound (pd e 0 (duffy a s t)) (pd e 1 (duffy a s t)) (pd e 2 (duffy a s t)) ha.1 ha.2 hs.1 hs.2 ht.1 ht.2)
    (by fun_prop) (by fun_prop)) (by fun_prop) (by fun_prop)) (by fun_prop) (by fun_prop)
  --> tr : (av 2 fun a => av 1 fun s => av 0 fun t => a * (1 - a) / 4 * (pd e 0 (duffy a s t) + s * pd e 1 (duffy a s t) + s * t * pd e 2 (duffy a s t)) ^ 2 + s * (1 - s) / 3 * (a * pd e 1 (duffy a s t) + a * t * pd e 2 (duffy a s t)) ^ 2 + t * (1 - t) / 2 * (a * s * pd e 2 (duffy a s t)) ^ 2) ≤ av 2 fun a => av 1 fun s => av 0 fun t => 0.205 * (pd e 0 (duffy a s t) ^ 2 + pd e 1 (duffy a s t) ^ 2 + pd e 2 (duffy a s t) ^ 2)
  simp only [av_mul] at tr
  --> tr : … ≤ 0.205 * av 2 fun x => av 1 fun x_1 => av 0 fun x_2 => pd e 0 (duffy x x_1 x_2) ^ 2 + pd e 1 (duffy x x_1 x_2) ^ 2 + pd e 2 (duffy x x_1 x_2) ^ 2
  conv_lhs at tr => simp (disch := fun_prop) only [av_add, av_mul]
  rw [← integral_K_av (F := fun X => pd e 0 X ^ 2 + pd e 1 X ^ 2 + pd e 2 X ^ 2) (by fun_prop)] at tr
  rw [← integral_K_av (F := fun X => e X ^ 2) (by fun_prop)] at p3
  --> p3 : 6 * ∫ (X : V) in K, e X ^ 2 ≤ …
  rw [← integral_K_av c] at p1
  --> p1 : … ≤ (6 * ∫ (X : V) in K, e X) ^ 2 + …
  norm_num only at p1 p2 p3
  --> p1 : … ≤ (6 * ∫ (X : V) in K, e X) ^ 2 + av 2 fun x => x * (1 - x) / 4 * …
  --> p2 : … ≤ … + av 2 fun x => av 1 fun x_1 => x_1 * (1 - x_1) / 3 * …
  --> p3 : 6 * ∫ (X : V) in K, e X ^ 2 ≤ … + av 2 fun x => av 1 fun x_1 => av 0 fun x_2 => x_2 * (1 - x_2) / 2 * …
  linarith

/-- Integrates a pointwise inequality between linear combinations. -/
lemma combine {α} [MeasurableSpace α] {μ : Measure α} {n} (c : Fin n → ℝ) (f : Fin n → α → ℝ)
    (hf : ∀ i, Integrable (f i) μ) (h : ∀ᵐ X ∂μ, 0 ≤ ∑ i, c i * f i X) : 0 ≤ ∑ i, c i * ∫ X, f i X ∂μ := by
  simp only [← integral_const_mul]
  --> ⊢ 0 ≤ ∑ x, ∫ (a : α), c x * f x a ∂μ
  rw [← integral_finsetSum _ fun i _ => (hf i).const_mul _]; /-> ⊢ 0 ≤ ∫ (a : α), ∑ i, c i * f i a ∂μ -/ exact integral_nonneg_of_ae h

/-- The mean of `φ` over a triangle. These are the degrees of freedom of Crouzeix and Raviart. -/
def faceMean (φ : V → ℝ) (v : ℕ → V) : ℝ := 2 * I2 fun x y => x * φ (v 0 + x • (v 1 - v 0) + (x * y) • (v 2 - v 1))
def refVertex (r : ℕ) : V := fun k => if k.val < r then 1 else 0
def skip (f r : ℕ) : ℕ := if r < f then r else r + 1
def refMean (φ : V → ℝ) (f : ℕ) : ℝ := faceMean φ fun r => refVertex (skip f r)

lemma refMean_eq (φ : V → ℝ) : refMean φ 0 = 2 * I2 (fun x y => x * φ (duffy 1 x y)) ∧
    refMean φ 1 = 2 * I2 (fun x y => x * φ (duffy x 1 y)) ∧ refMean φ 2 = 2 * I2 (fun x y => x * φ (duffy x y 1)) ∧
    refMean φ 3 = 2 * I2 (fun x y => x * φ (duffy x y 0)) := by
  refine ⟨?_, ?_, ?_, ?_⟩ <;> unfold refMean faceMean <;> congr 2 <;> ext x y <;> congr 2 <;> ext k <;>
    fin_cases k <;> simp [refVertex, skip, duffy]

lemma zero_means {e : V → ℝ} (he : ContDiff ℝ 1 e) (h : ∀ f < 4, refMean e f = 0) (z p q r : ℝ) :
    ∫ X in K, (3 * z * e X + (z * X 0 + p) * pd e 0 X + (z * X 1 + q) * pd e 1 X + (z * X 2 + r) * pd e 2 X) = 0 := by
  have g := green he (fun a s _ => (z * a ^ 3 + p * a ^ 2) * s) (fun a s _ => (q * s - p * s ^ 2) * a)
    (fun a _ t => (r - q * t) * a) _ _ _
    (fun a s _ => (((hasDerivAt_pow 3 a).const_mul z).fun_add ((hasDerivAt_pow 2 a).const_mul p)).mul_const s)
    (fun a s _ => (((hasDerivAt_id' s).const_mul q).fun_sub ((hasDerivAt_pow 2 s).const_mul p)).mul_const a)
    (fun a _ t => (((hasDerivAt_id' t).const_mul q).const_sub r).mul_const a)
    (by simp only [List.forall_mem_cons]; and_intros <;> first | fun_prop | simp)
  have m := refMean_eq e
  --> m : (refMean e 0 = 2 * I2 fun x y => x * e (duffy 1 x y)) ∧ (refMean e 1 = 2 * I2 fun x y => x * e (duffy x 1 y)) ∧ (refMean e 2 = 2 * I2 fun x y => x * e (duffy x y 1)) ∧ refMean e 3 = 2 * I2 fun x y => x * e (duffy x y 0)
  simp [h] at m
  --> m : (I2 fun x y => x * e (duffy 1 x y)) = 0 ∧ (I2 fun x y => x * e (duffy x 1 y)) = 0 ∧ (I2 fun x y => x * e (duffy x y 1)) = 0 ∧ (I2 fun x y => x * e (duffy x y 0)) = 0
  conv_rhs at g => simp only [mul_assoc, I2_mul, m]; simp
  rw [integral_K, ← g]; congr 1; ext a s t
  --> a s t : ℝ  ⊢ (long)
  have : duffy a s t 0 = a ∧ duffy a s t 1 = a * s ∧ duffy a s t 2 = a * s * t := ⟨rfl, rfl, rfl⟩
  simp [this]; ring

lemma moment (i j k : ℕ) : ∫ X in K, X 0 ^ i * X 1 ^ j * X 2 ^ k = 1 / ((i + j + k + 3) * (j + k + 2) * (k + 1)) := by
  have := I3_prod (· ^ (i + j + k + 2)) (· ^ (j + k + 1)) (· ^ k)
  --> this : (I3 fun a s t => a ^ (i + j + k + 2) * s ^ (j + k + 1) * t ^ k) = ((∫ (x : ℝ) in 0..1, x ^ (i + j + k + 2)) * ∫ (x : ℝ) in 0..1, x ^ (j + k + 1)) * ∫ (x : ℝ) in 0..1, x ^ k
  rw [integral_K]; convert this using 1
  --> ⊢ (I3 fun a s t => a ^ 2 * s * (duffy a s t 0 ^ i * duffy a s t 1 ^ j * duffy a s t 2 ^ k)) = I3 fun a s t => a ^ (i + j + k + 2) * s ^ (j + k + 1) * t ^ k
  · congr 1; ext a s t; simp [duffy]; /-> a s t : ℝ  ⊢ a ^ 2 * s * (a ^ i * (a * s) ^ j * (a * s * t) ^ k) = a ^ (i + j + k + 2) * s ^ (j + k + 1) * t ^ k -/ ring
  --> ⊢ … = ((∫ (x : ℝ) in 0..1, x ^ (i + j + k + 2)) * ∫ (x : ℝ) in 0..1, x ^ (j + k + 1)) * ∫ (x : ℝ) in 0..1, x ^ k
  · simp; field_simp; /-> ⊢ (↑i + ↑j + ↑k + 2 + 1) * (↑j + ↑k + 1 + 1) = (↑j + ↑k + 2) * (↑i + ↑j + ↑k + 3) -/ ring

lemma affine_sq (c p q r : ℝ) : ∫ X in K, (c + p * X 0 + q * X 1 + r * X 2) ^ 2 =
    (c ^ 2 + (c + p) ^ 2 + (c + p + q) ^ 2 + (c + p + q + r) ^ 2 + (4 * c + 3 * p + 2 * q + r) ^ 2) / 120 := by
  let d (i j k : Fin 4) : ℕ := (if i = k then 1 else 0) + if j = k then 1 else 0
  have (X : V) : (c + p * X 0 + q * X 1 + r * X 2) ^ 2 = ∑ x : Fin 4 × Fin 4,
      ![c, p, q, r] x.1 * ![c, p, q, r] x.2 * (X 0 ^ d x.1 x.2 1 * X 1 ^ d x.1 x.2 2 * X 2 ^ d x.1 x.2 3) := by
    simp [Fintype.sum_prod_type, Fin.sum_univ_four, d]; /-> ⊢ … = c * c + c * p * X 0 + c * q * X 1 + c * r * X 2 + (p * c * X 0 + p * p * X 0 ^ 2 + p * q * (X 0 * X 1) + p * r * (X 0 * X 2)) + (q * c * X 1 + q * p * (X 0 * X 1) + q * q * X 1 ^ 2 + q * r * (X 1 * X 2)) + (r * c * X 2 + r * p * (X 0 * X 2) + r * q * (X 1 * X 2) + r * r * X 2 ^ 2) -/ ring
  simp only [this]
  --> ⊢ ∫ (X : V) in K, ∑ x, ![c, p, q, r] x.1 * ![c, p, q, r] x.2 * (X 0 ^ d x.1 x.2 1 * X 1 ^ d x.1 x.2 2 * X 2 ^ d x.1 x.2 3) = …
  rw [integral_finsetSum _ fun _ _ => by integrable]
  --> ⊢ ∑ i, ∫ (a : V) in K, ![c, p, q, r] i.1 * ![c, p, q, r] i.2 * (a 0 ^ d i.1 i.2 1 * a 1 ^ d i.1 i.2 2 * a 2 ^ d i.1 i.2 3) = …
  simp only [integral_const_mul, moment]
  --> ⊢ ∑ x, ![c, p, q, r] x.1 * ![c, p, q, r] x.2 * (1 / ((↑(d x.1 x.2 1) + ↑(d x.1 x.2 2) + ↑(d x.1 x.2 3) + 3) * (↑(d x.1 x.2 2) + ↑(d x.1 x.2 3) + 2) * (↑(d x.1 x.2 3) + 1))) = …
  simp [Fintype.sum_prod_type, Fin.sum_univ_four, d]; ring

/-- The interpolation estimate, with `κ² = 0.22`. -/
lemma interpolation {e : V → ℝ} (he : ContDiff ℝ 1 e) (h : ∀ f < 4, refMean e f = 0) :
    ∫ X in K, e X ^ 2 ≤ 0.22 * ∫ X in K, (pd e 0 X ^ 2 + pd e 1 X ^ 2 + pd e 2 X ^ 2) := by
  have c := he.continuous; have c' := continuous_pd he
  --> c : Continuous e;  c' : ∀ (k : Fin 3), Continuous (pd e k)
  have p := poincare he
  --> p : ∫ (X : V) in K, e X ^ 2 ≤ 6 * (∫ (X : V) in K, e X) ^ 2 + 0.205 * ∫ (X : V) in K, pd e 0 X ^ 2 + pd e 1 X ^ 2 + pd e 2 X ^ 2
  obtain ⟨M, hM⟩ : ∃ M, ∫ X in K, e X = M := ⟨_, rfl⟩
  have pos : 0 ≤ ∫ X in K, (pd e 0 X ^ 2 + pd e 1 X ^ 2 + pd e 2 X ^ 2) := by positivity
  have := combine (μ := volume.restrict K) ![1, 288 * M, -864 * M, (144 * M) ^ 2, (144 * M) ^ 2, (144 * M) ^ 2]
    ![fun X => pd e 0 X ^ 2 + pd e 1 X ^ 2 + pd e 2 X ^ 2,
      fun X => 3 * 1 * e X + (1 * X 0 + -3 / 4) * pd e 0 X + (1 * X 1 + -1 / 2) * pd e 1 X + (1 * X 2 + -1 / 4) * pd e 2 X, e,
      fun X => (-3 / 4 + 1 * X 0 + 0 * X 1 + 0 * X 2) ^ 2, fun X => (-1 / 2 + 0 * X 0 + 1 * X 1 + 0 * X 2) ^ 2,
      fun X => (-1 / 4 + 0 * X 0 + 0 * X 1 + 1 * X 2) ^ 2]
  simp only [Fin.sum_univ_succ, Fin.forall_fin_succ, Matrix.cons_val_zero, Matrix.cons_val_succ, Fin.sum_univ_zero,
    IsEmpty.forall_iff, and_true, affine_sq, zero_means he h, hM] at this p
  --> p : ∫ (X : V) in K, e X ^ 2 ≤ 6 * M ^ 2 + 0.205 * ∫ (X : V) in K, pd e 0 X ^ 2 + pd e 1 X ^ 2 + pd e 2 X ^ 2
  specialize this (by refine ⟨?_, ?_, ?_, ?_, ?_, ?_⟩ <;> integrable) (.of_forall fun X => by
    --> X : V
    --> ⊢ 0 ≤ 1 * (pd e 0 X ^ 2 + pd e 1 X ^ 2 + pd e 2 X ^ 2) + (288 * M * (3 * 1 * e X + (1 * X 0 + -3 / 4) * pd e 0 X + (1 * X 1 + -1 / 2) * pd e 1 X + (1 * X 2 + -1 / 4) * pd e 2 X) + (-864 * M * e X + ((144 * M) ^ 2 * (-3 / 4 + 1 * X 0 + 0 * X 1 + 0 * X 2) ^ 2 + ((144 * M) ^ 2 * (-1 / 2 + 0 * X 0 + 1 * X 1 + 0 * X 2) ^ 2 + ((144 * M) ^ 2 * (-1 / 4 + 0 * X 0 + 0 * X 1 + 1 * X 2) ^ 2 + 0)))))
    linarith [sq_nonneg (pd e 0 X + 144 * M * (X 0 - 3 / 4)), sq_nonneg (pd e 1 X + 144 * M * (X 1 - 1 / 2)),
      sq_nonneg (pd e 2 X + 144 * M * (X 2 - 1 / 4))])
  linarith

lemma faceMean_affine (c p q r : ℝ) (v : ℕ → V) : faceMean (fun X => c + p * X 0 + q * X 1 + r * X 2) v =
    c + (p * (v 0 0 + v 1 0 + v 2 0) + q * (v 0 1 + v 1 1 + v 2 1) + r * (v 0 2 + v 1 2 + v 2 2)) / 3 := by
  have key (a b d : ℝ) : I2 (fun x y => a * x + b * x ^ 2 + d * (x ^ 2 * y)) = a / 2 + b / 3 + d / 6 := by
    simp (disch := fun_prop) only [I2_add, I2_mul]
    --> ⊢ (((a * I2 fun x y => x) + b * I2 fun x y => x ^ 2) + d * I2 fun x => HMul.hMul (x ^ 2)) = a / 2 + b / 3 + d / 6
    simp only [I2, intervalIntegral.integral_const_mul _ fun x => x]; norm_num; /-> ⊢ a * (1 / 2) + b * (1 / 3) + d * (1 / 6) = a / 2 + b / 3 + d / 6 -/ ring
  let L (X : V) := p * X 0 + q * X 1 + r * X 2
  have := key (c + L (v 0)) (L (v 1) - L (v 0)) (L (v 2) - L (v 1))
  --> this : (I2 fun x y => (c + L (v 0)) * x + (L (v 1) - L (v 0)) * x ^ 2 + (L (v 2) - L (v 1)) * (x ^ 2 * y)) = (c + L (v 0)) / 2 + (L (v 1) - L (v 0)) / 3 + (L (v 2) - L (v 1)) / 6
  refine (congrArg (2 * ·) (Eq.trans ?_ this)).trans (by simp only [L]; /-> ⊢ 2 * ((c + (p * v 0 0 + q * v 0 1 + r * v 0 2)) / 2 + (p * v 1 0 + q * v 1 1 + r * v 1 2 - (p * v 0 0 + q * v 0 1 + r * v 0 2)) / 3 + (p * v 2 0 + q * v 2 1 + r * v 2 2 - (p * v 1 0 + q * v 1 1 + r * v 1 2)) / 6) = … -/ ring)
  --> ⊢ (I2 fun x y => x * … (v 0 + x • (v 1 - v 0) + (x * y) • (v 2 - v 1))) = I2 fun x y => (c + L (v 0)) * x + (L (v 1) - L (v 0)) * x ^ 2 + (L (v 2) - L (v 1)) * (x ^ 2 * y)
  congr 1; ext x y; simp [L]; ring

/-- The element's stiffness form minus `Λ` times its mass form, at the face means `m`. -/
def crForm (w : V) (Λ : ℝ) (m : ℕ → ℝ) : ℝ :=
  3 / 2 * (w 0 * (m 0 - m 1) ^ 2 + w 1 * (m 1 - m 2) ^ 2 + w 2 * (m 2 - m 3) ^ 2)
    - Λ * (9 * (m 0 ^ 2 + m 1 ^ 2 + m 2 ^ 2 + m 3 ^ 2) - (m 0 + m 1 + m 2 + m 3) ^ 2) / 120

/-- The guaranteed bound `ρ = Λ / (1 + Λ / μ)` on one element. -/
lemma element {φ : V → ℝ} (hφ : ContDiff ℝ 1 φ) {w : V} {ρ Λ μ : ℝ} (hΛ : 0 < Λ) (hμ : 0 < μ)
    (hw : ∀ k, 0.22 * μ ≤ w k) (hρ : ρ * (Λ + μ) ≤ Λ * μ) : crForm w Λ (refMean φ) ≤ B w ρ φ φ := by
  obtain ⟨m, hm⟩ : ∃ m, refMean φ = m := ⟨_, rfl⟩
  obtain ⟨c, p, q, r, hc⟩ : ∃ c p q r, c = m 1 + m 2 + m 3 - 2 * m 0 ∧ p = 3 * (m 0 - m 1) ∧ q = 3 * (m 1 - m 2) ∧
    r = 3 * (m 2 - m 3) := by simp
  obtain ⟨e, he⟩ : ∃ e : V → ℝ, e = fun X => φ X + (-c + -p * X 0 + -q * X 1 + -r * X 2) := ⟨_, rfl⟩
  have de : ContDiff ℝ 1 e := by rw [he]; /-> ⊢ ContDiff ℝ 1 fun X => φ X + (-c + -p * X 0 + -q * X 1 + -r * X 2) -/ fun_prop
  have c0 := hφ.continuous; have c1 := de.continuous; have c2 := continuous_pd de
  --> c0 : Continuous φ;  c1 : Continuous e;  c2 : ∀ (k : Fin 3), Continuous (pd e k)
  have c3 := continuous_dens hφ hφ w ρ
  --> c3 : Continuous (dens w ρ φ φ)
  have z : ∀ f < 4, refMean e f = 0 := by
    intro f hf
    --> f : ℕ;  hf : f < 4
    have : refMean e f = refMean φ f + refMean (fun X => -c + -p * X 0 + -q * X 1 + -r * X 2) f := by
      unfold refMean faceMean
      rw [← mul_add, ← I2_add (by fun_prop) (by fun_prop), he]; simp only [← mul_add]
    rw [this, hm, refMean, faceMean_affine]
    --> ⊢ m f + (-c + (-p * (refVertex (skip f 0) 0 + refVertex (skip f 1) 0 + refVertex (skip f 2) 0) + -q * (refVertex (skip f 0) 1 + refVertex (skip f 1) 1 + refVertex (skip f 2) 1) + -r * (refVertex (skip f 0) 2 + refVertex (skip f 1) 2 + refVertex (skip f 2) 2)) / 3) = 0
    interval_cases f <;> simp [refVertex, skip, hc] <;> ring
  have g (k X) : pd e k X = pd φ k X - ![p, q, r] k := by
    have h (k) := hasFDerivAt_apply (𝕜 := ℝ) k X
    --> h : ∀ (k : Fin 3), HasFDerivAt (fun f => f k) (ContinuousLinearMap.proj k) X
    have := ((hφ.differentiable one_ne_zero X).hasFDerivAt.fun_add
      (((((h 0).const_mul (-p)).const_add (-c)).fun_add ((h 1).const_mul (-q))).fun_add ((h 2).const_mul (-r)))).fderiv
    --> this : fderiv ℝ (fun i => φ i + (-c + -p * i 0 + -q * i 1 + -r * i 2)) X = fderiv ℝ φ X + (-p • ContinuousLinearMap.proj 0 + -q • ContinuousLinearMap.proj 1 + -r • ContinuousLinearMap.proj 2)
    rw [pd, he, this]; /-> ⊢ (fderiv ℝ φ X + (-p • ContinuousLinearMap.proj 0 + -q • ContinuousLinearMap.proj 1 + -r • ContinuousLinearMap.proj 2)) (Pi.single k 1) = pd φ k X - ![p, q, r] k -/ fin_cases k <;> simp [pd] <;> ring
  have i := mul_le_mul_of_nonneg_left (interpolation de z) hμ.le
  --> i : μ * ∫ (X : V) in K, e X ^ 2 ≤ μ * (0.22 * ∫ (X : V) in K, pd e 0 X ^ 2 + pd e 1 X ^ 2 + pd e 2 X ^ 2)
  have := combine (μ := volume.restrict K) ![1, -(w 0 * p ^ 2 + w 1 * q ^ 2 + w 2 * r ^ 2), Λ, -2, -0.22 * μ, μ]
    ![dens w ρ φ φ, fun X => (1 + 0 * X 0 + 0 * X 1 + 0 * X 2) ^ 2, fun X => (c + p * X 0 + q * X 1 + r * X 2) ^ 2,
      fun X => 3 * 0 * e X + (0 * X 0 + w 0 * p) * pd e 0 X + (0 * X 1 + w 1 * q) * pd e 1 X + (0 * X 2 + w 2 * r) * pd e 2 X,
      fun X => pd e 0 X ^ 2 + pd e 1 X ^ 2 + pd e 2 X ^ 2, fun X => e X ^ 2]
  simp only [Fin.sum_univ_succ, Fin.forall_fin_succ, Matrix.cons_val_zero, Matrix.cons_val_succ, Fin.sum_univ_zero,
    IsEmpty.forall_iff, and_true, affine_sq, zero_means de z] at this
  specialize this (by refine ⟨?_, ?_, ?_, ?_, ?_, ?_⟩ <;> integrable) (.of_forall fun X => by
    --> X : V
    --> ⊢ 0 ≤ 1 * dens w ρ φ φ X + (-(w 0 * p ^ 2 + w 1 * q ^ 2 + w 2 * r ^ 2) * (1 + 0 * X 0 + 0 * X 1 + 0 * X 2) ^ 2 + (Λ * (c + p * X 0 + q * X 1 + r * X 2) ^ 2 + (-2 * (3 * 0 * e X + (0 * X 0 + w 0 * p) * pd e 0 X + (0 * X 1 + w 1 * q) * pd e 1 X + (0 * X 2 + w 2 * r) * pd e 2 X) + (-0.22 * μ * (pd e 0 X ^ 2 + pd e 1 X ^ 2 + pd e 2 X ^ 2) + (μ * e X ^ 2 + 0)))))
    obtain ⟨P, hP⟩ : ∃ P, c + p * X 0 + q * X 1 + r * X 2 = P := ⟨_, rfl⟩
    have v : φ X = P + e X := by rw [he, ← hP]; /-> ⊢ φ X = c + p * X 0 + q * X 1 + r * X 2 + (fun X => φ X + (-c + -p * X 0 + -q * X 1 + -r * X 2)) X -/ ring
    have g' (k) : pd φ k X = pd e k X + ![p, q, r] k := by rw [g]; /-> ⊢ pd φ k X = pd φ k X - ![p, q, r] k + ![p, q, r] k -/ ring
    have y : ρ * (P + e X) ^ 2 ≤ Λ * P ^ 2 + μ * e X ^ 2 := by
      refine le_of_mul_le_mul_left ?_ (add_pos hΛ hμ)
      --> ⊢ (Λ + μ) * (ρ * (P + e X) ^ 2) ≤ (Λ + μ) * (Λ * P ^ 2 + μ * e X ^ 2)
      linarith [sq_nonneg (Λ * P - μ * e X), mul_le_mul_of_nonneg_right hρ (sq_nonneg (P + e X))]
    have u (k) := mul_le_mul_of_nonneg_right (hw k) (sq_nonneg (pd e k X))
    --> u : ∀ (k : Fin 3), 0.22 * μ * pd e k X ^ 2 ≤ w k * pd e k X ^ 2
    simp only [dens, Fin.sum_univ_three, g', v, hP, Matrix.cons_val]
    --> ⊢ 0 ≤ 1 * (w 0 * (pd e 0 X + p) * (pd e 0 X + p) + w 1 * (pd e 1 X + q) * (pd e 1 X + q) + w 2 * (pd e 2 X + r) * (pd e 2 X + r) - ρ * (P + e X) * (P + e X)) + (… + (Λ * P ^ 2 + …))
    linarith [u 0, u 1, u 2])
  simp only [hc] at this
  rw [hm, crForm, B]; /-> ⊢ 3 / 2 * (w 0 * (m 0 - m 1) ^ 2 + w 1 * (m 1 - m 2) ^ 2 + w 2 * (m 2 - m 3) ^ 2) - Λ * (9 * (m 0 ^ 2 + m 1 ^ 2 + m 2 ^ 2 + m 3 ^ 2) - (m 0 + m 1 + m 2 + m 3) ^ 2) / 120 ≤ ∫ (X : V) in K, dens w ρ φ φ X -/ linarith

end Dot
end

/-! ## The Crouzeix-Raviart bound on the second eigenvalue, on Freudenthal's mesh -/
noncomputable section
namespace Dot
open Finset

/-- Element `e` lies in the grid cube `cell N e`, and `rank e` is the order of its three steps. -/
def rank (e c : ℕ) : ℕ := (e % 6 / 2 + c * (1 + e % 6 % 2)) % 3
def axis (e r : ℕ) : ℕ := (r + 3 - e % 6 / 2) * (1 + e % 6 % 2) % 3
def cell (N e c : ℕ) : ℕ := e / 6 / N ^ c % N
def vertex (N e r c : ℕ) : ℕ := cell N e c + if rank e c < r then 1 else 0
abbrev Inside (N e : ℕ) : Prop :=
  3 * cell N e 1 + rank e 0 < 3 * cell N e 0 + rank e 1 ∧ 3 * cell N e 2 + rank e 1 < 3 * cell N e 1 + rank e 2
def rankF (e : ℕ) (c : Fin 3) : Fin 3 := ⟨rank e c, Nat.mod_lt _ three_pos⟩
def axisF (e : ℕ) (c : Fin 3) : Fin 3 := ⟨axis e c, Nat.mod_lt _ three_pos⟩
def toElem (N e : ℕ) (Y : V) : V := fun c => (cell N e c + Y (rankF e c)) / N
def ofElem (N e : ℕ) (X : V) : V := fun r => N * X (axisF e r) - cell N e (axisF e r)

lemma rankF_mod (e) : rankF e = rankF (e % 6) := by ext; /-> x✝ : Fin 3  ⊢ ↑(rankF e x✝) = ↑(rankF (e % 6) x✝) -/ simp [rankF, rank]
lemma axisF_mod (e) : axisF e = axisF (e % 6) := by ext; /-> x✝ : Fin 3  ⊢ ↑(axisF e x✝) = ↑(axisF (e % 6) x✝) -/ simp [axisF, axis]
lemma rank_axis (e c) : rankF e (axisF e c) = c ∧ axisF e (rankF e c) = c := by
  rw [rankF_mod, axisF_mod]
  --> ⊢ rankF (e % 6) (axisF (e % 6) c) = c ∧ axisF (e % 6) (rankF (e % 6) c) = c
  exact (by decide : ∀ e < 6, ∀ c, rankF e (axisF e c) = c ∧ axisF e (rankF e c) = c) _ (by omega) c

lemma sum_mul_range (a b : ℕ) (f : ℕ → ℝ) : ∑ e ∈ range (a * b), f e = ∑ i ∈ range b, ∑ j ∈ range a, f (a * i + j) := by
  induction b with
  | zero => simp
  | succ b ih => rw [Nat.mul_succ, sum_range_add, ih, sum_range_succ]

def unit (x : ℝ) : ℝ := if 0 < x ∧ x < 1 then 1 else 0

lemma six (Y : V) (h1 : Y 0 ≠ Y 1) (h2 : Y 0 ≠ Y 2) (h3 : Y 1 ≠ Y 2) :
    ∑ p ∈ range 6, chi (Y (axisF p 0)) (Y (axisF p 1)) (Y (axisF p 2)) = unit (Y 2) * (unit (Y 1) * unit (Y 0)) := by
  have : ∀ x y z, chi x y z = unit x * unit y * unit z * if z < y ∧ y < x then 1 else 0 := by
    intro x y z; unfold chi unit; /-> x y z : ℝ  ⊢ (if 0 < z ∧ z < y ∧ y < x ∧ x < 1 then 1 else 0) = (((if 0 < x ∧ x < 1 then 1 else 0) * if 0 < y ∧ y < 1 then 1 else 0) * if 0 < z ∧ z < 1 then 1 else 0) * if z < y ∧ y < x then 1 else 0 -/ split_ifs <;> grind
  simp [sum_range_succ, axisF, axis, this]
  rcases h1.lt_or_gt with a | a <;> rcases h2.lt_or_gt with b | b <;> rcases h3.lt_or_gt with c | c <;>
    simp only [a, b, c, a.not_gt, b.not_gt, c.not_gt, and_true, and_false, if_true, if_false] <;> linarith

lemma unit_sum {N : ℕ} {x : ℝ} (h0 : 0 < x) (h1 : x < N) (h : ∀ i : ℕ, x ≠ i) : ∑ i ∈ range N, unit (x - i) = 1 := by
  rw [sum_eq_single_of_mem ⌊x⌋₊ (mem_range.2 ((Nat.floor_lt h0.le).2 h1))]
  --> ⊢ unit (x - ↑⌊x⌋₊) = 1
  · exact if_pos ⟨sub_pos.2 ((Nat.floor_le h0.le).lt_of_ne' (h _)), by linarith [Nat.lt_floor_add_one x]⟩
  --> ⊢ ∀ b ∈ range N, b ≠ ⌊x⌋₊ → unit (x - ↑b) = 0
  · exact fun i _ n => if_neg fun ⟨a, b⟩ => n ((Nat.floor_eq_iff h0.le).2 ⟨by linarith, by linarith⟩).symm

lemma toElem_mem {N e : ℕ} (hN : 0 < N) {Y : V} (hY : Y ∈ K) : toElem N e Y ∈ K ↔ Inside N e := by
  have N0 : (0:ℝ) < N := by exact_mod_cast hN
  have b (k) : 0 < Y k ∧ Y k < 1 := K_sub hY k trivial
  have o (p q : Fin 3) : Y p < Y q ↔ q.val < p.val := by
    obtain ⟨_, _, _, _⟩ := hY
    --> left✝² : 0 < Y 2;  left✝¹ : Y 2 < Y 1;  left✝ : Y 1 < Y 0;  right✝ : Y 0 < 1
    fin_cases p <;> fin_cases q <;> simp <;> linarith
  have key (i j : ℕ) (p q : Fin 3) : i + Y p < j + Y q ↔ 3 * i + q.val < 3 * j + p.val := by
    rcases lt_trichotomy i j with h | rfl | h
    --> h : i < j
    · have : (i:ℝ) + 1 ≤ j := by exact_mod_cast h
      exact iff_of_true (by linarith [b p, b q]) (by omega)
    --> ⊢ ↑i + Y p < ↑i + Y q ↔ 3 * i + ↑q < 3 * i + ↑p
    · simp [o]
    --> h : j < i
    · have : (j:ℝ) + 1 ≤ i := by exact_mod_cast h
      exact iff_of_false (by linarith [b p, b q]) (by omega)
  have top : (cell N e 0 : ℝ) + 1 ≤ N := by exact_mod_cast Nat.mod_lt _ hN
  have h1 : 0 < toElem N e Y 2 := by have := (b (rankF e 2)).1; unfold toElem; /-> this : 0 < Y (rankF e 2)  ⊢ 0 < (↑(cell N e ↑2) + Y (rankF e 2)) / ↑N -/ positivity
  have h2 : toElem N e Y 0 < 1 := (div_lt_one N0).2 (by simp; /-> ⊢ ↑(cell N e 0) + Y (rankF e 0) < ↑N -/ linarith [b (rankF e 0)])
  show _ ∧ _ ∧ _ ∧ _ ↔ _
  --> ⊢ 0 < toElem N e Y 2 ∧ toElem N e Y 2 < toElem N e Y 1 ∧ toElem N e Y 1 < toElem N e Y 0 ∧ toElem N e Y 0 < 1 ↔ Inside N e
  simp only [h1, h2, true_and, and_true]
  --> ⊢ toElem N e Y 2 < toElem N e Y 1 ∧ toElem N e Y 1 < toElem N e Y 0 ↔ Inside N e
  simp only [toElem, div_lt_div_iff_of_pos_right N0, key]; /-> ⊢ 3 * cell N e ↑2 + ↑(rankF e 1) < 3 * cell N e ↑1 + ↑(rankF e 2) ∧ 3 * cell N e ↑1 + ↑(rankF e 0) < 3 * cell N e ↑0 + ↑(rankF e 1) ↔ Inside N e -/ exact and_comm

lemma mesh_integral {N : ℕ} (hN : 0 < N) {F : V → ℝ} (hF : Continuous F) :
    ∫ X in K, F X = (1 / N) ^ 3 * ∑ e ∈ range (6 * N ^ 3), if Inside N e then ∫ Y in K, F (toElem N e Y) else 0 := by
  have N0 : (0:ℝ) < N := by exact_mod_cast hN
  rw [← integral_indicator meas_K, tiling (range (6 * N ^ 3)) (toElem N) (ofElem N) (d := (1 / N) ^ 3) (by positivity) _ _ _
    (IntegrableOn.integrable_indicator (int_K hF) meas_K)]
  --> ⊢ (1 / ↑N) ^ 3 * ∑ e ∈ range (6 * N ^ 3), ∫ (Y : V) in K, K.indicator F (toElem N e Y) = …
  · congr 1; refine sum_congr rfl fun e _ => ?_
    --> e : ℕ;  x✝ : e ∈ range (6 * N ^ 3)
    --> ⊢ ∫ (Y : V) in K, K.indicator F (toElem N e Y) = if Inside N e then ∫ (Y : V) in K, F (toElem N e Y) else 0
    split_ifs with h
    --> h : Inside N e  ⊢ ∫ (Y : V) in K, K.indicator F (toElem N e Y) = ∫ (Y : V) in K, F (toElem N e Y)
    · exact setIntegral_congr_fun meas_K fun Y hY => Set.indicator_of_mem ((toElem_mem hN hY).2 h) _
    --> h : ¬Inside N e  ⊢ ∫ (Y : V) in K, K.indicator F (toElem N e Y) = 0
    · exact setIntegral_eq_zero_of_forall_eq_zero fun Y hY => Set.indicator_of_notMem (mt (toElem_mem hN hY).1 h) _
  --> ⊢ ∀ᵐ (X : V), K.indicator F X ≠ 0 → ∑ e ∈ range (6 * N ^ 3), chi (ofElem N e X 0) (ofElem N e X 1) (ofElem N e X 2) = 1
  · have A (p q r : ℝ) (h) := ae_all_iff.2 fun i : ℕ × ℕ => ae_off_plane p q r (i.1 - i.2) h
    --> A : ∀ (p q r : ℝ), p ≠ 0 ∨ q ≠ 0 ∨ r ≠ 0 → ∀ᵐ (a : V), ∀ (i : ℕ × ℕ), p * a 0 + q * a 1 + r * a 2 ≠ ↑i.1 - ↑i.2
    filter_upwards [A N 0 0 (.inl N0.ne'), A 0 N 0 (.inr (.inl N0.ne')), A 0 0 N (.inr (.inr N0.ne')),
      A N (-N) 0 (.inl N0.ne'), A N 0 (-N) (.inl N0.ne'), A 0 N (-N) (.inr (.inl N0.ne'))] with X a0 a1 a2 a3 a4 a5 hX
    --> X : V;  a0 : ∀ (i : ℕ × ℕ), ↑N * X 0 + 0 * X 1 + 0 * X 2 ≠ ↑i.1 - ↑i.2
    --> a1 : ∀ (i : ℕ × ℕ), 0 * X 0 + ↑N * X 1 + 0 * X 2 ≠ ↑i.1 - ↑i.2
    --> a2 : ∀ (i : ℕ × ℕ), 0 * X 0 + 0 * X 1 + ↑N * X 2 ≠ ↑i.1 - ↑i.2
    --> a3 : ∀ (i : ℕ × ℕ), ↑N * X 0 + -↑N * X 1 + 0 * X 2 ≠ ↑i.1 - ↑i.2
    --> a4 : ∀ (i : ℕ × ℕ), ↑N * X 0 + 0 * X 1 + -↑N * X 2 ≠ ↑i.1 - ↑i.2
    --> a5 : ∀ (i : ℕ × ℕ), 0 * X 0 + ↑N * X 1 + -↑N * X 2 ≠ ↑i.1 - ↑i.2;  hX : K.indicator F X ≠ 0
    have b (k) : 0 < X k ∧ X k < 1 := K_sub (Set.mem_of_indicator_ne_zero hX) k trivial
    have u (k) : ∑ i ∈ range N, unit (N * X k - i) = 1 := by
      refine unit_sum (mul_pos N0 (b k).1) (mul_lt_of_lt_one_right N0 (b k).2) fun i => ?_
      --> i : ℕ  ⊢ ↑N * X k ≠ ↑i
      fin_cases k
      --> ⊢ ↑N * X ((fun i => i) ⟨0, ⋯⟩) ≠ ↑i
      exacts [by simpa using a0 (i, 0), by simpa using a1 (i, 0), by simpa using a2 (i, 0)]
    rw [show N ^ 3 = N * (N * N) by ring]
    --> ⊢ ∑ e ∈ range (6 * (N * (N * N))), chi (ofElem N e X 0) (ofElem N e X 1) (ofElem N e X 2) = 1
    simp only [sum_mul_range]
    --> ⊢ ∑ i ∈ range N, ∑ j ∈ range N, ∑ j_1 ∈ range N, ∑ j_2 ∈ range 6, chi (ofElem N (6 * (N * (N * i + j) + j_1) + j_2) X 0) (ofElem N (6 * (N * (N * i + j) + j_1) + j_2) X 1) (ofElem N (6 * (N * (N * i + j) + j_1) + j_2) X 2) = 1
    trans ∑ k ∈ range N, ∑ j ∈ range N, ∑ i ∈ range N, unit (N * X 2 - k) * (unit (N * X 1 - j) * unit (N * X 0 - i))
    swap; /-> ⊢ ∑ k ∈ range N, ∑ j ∈ range N, ∑ i ∈ range N, unit (↑N * X 2 - ↑k) * (unit (↑N * X 1 - ↑j) * unit (↑N * X 0 - ↑i)) = 1 -/ simp only [← mul_sum, u, mul_one]
    --> ⊢ … = ∑ k ∈ range N, ∑ j ∈ range N, ∑ i ∈ range N, unit (↑N * X 2 - ↑k) * (unit (↑N * X 1 - ↑j) * unit (↑N * X 0 - ↑i))
    refine sum_congr rfl fun k hk => sum_congr rfl fun j hj => sum_congr rfl fun i hi => ?_
    --> k : ℕ;  hk : k ∈ range N;  j : ℕ;  hj : j ∈ range N;  i : ℕ;  hi : i ∈ range N
    --> ⊢ ∑ j_1 ∈ range 6, chi (ofElem N (6 * (N * (N * k + j) + i) + j_1) X 0) (ofElem N (6 * (N * (N * k + j) + i) + j_1) X 1) (ofElem N (6 * (N * (N * k + j) + i) + j_1) X 2) = …
    refine Eq.trans (sum_congr rfl fun p hp => ?_) (six (fun c => N * X c - (![i, j, k] c : ℕ))
      (fun h => a3 (i, j) (by simp at h ⊢; linarith)) (fun h => a4 (i, k) (by simp at h ⊢; /-> h : ↑N * X 0 - ↑i = ↑N * X 2 - ↑k  ⊢ ↑N * X 0 + -(↑N * X 2) = ↑i - ↑k -/ linarith))
      (fun h => a5 (j, k) (by simp at h ⊢; /-> h : ↑N * X 1 - ↑j = ↑N * X 2 - ↑k  ⊢ ↑N * X 1 + -(↑N * X 2) = ↑j - ↑k -/ linarith)))
    --> p : ℕ;  hp : p ∈ range 6
    --> ⊢ chi (ofElem N (6 * (N * (N * k + j) + i) + p) X 0) (ofElem N (6 * (N * (N * k + j) + i) + p) X 1) (ofElem N (6 * (N * (N * k + j) + i) + p) X 2) = chi (↑N * X (axisF p 0) - ↑(![i, j, k] (axisF p 0))) (↑N * X (axisF p 1) - ↑(![i, j, k] (axisF p 1))) (↑N * X (axisF p 2) - ↑(![i, j, k] (axisF p 2)))
    rw [mem_range] at hi hj hk hp
    --> hk : k < N;  hj : j < N;  hi : i < N;  hp : p < 6
    have c (c : Fin 3) : cell N (6 * (N * (N * k + j) + i) + p) c = ![i, j, k] c := by
      fin_cases c <;> simp [cell, pow_two, ← Nat.div_div_eq_div_mul, Nat.mul_add_div, hN, Nat.div_eq_of_lt, hi, hj, hk, hp, Nat.mod_eq_of_lt]
    have d : axisF (6 * (N * (N * k + j) + i) + p) = axisF p := by rw [axisF_mod]; congr 1; /-> ⊢ (6 * (N * (N * k + j) + i) + p) % 6 = p -/ omega
    simp only [ofElem, c, d]
  --> ⊢ ∀ e ∈ range (6 * N ^ 3), Aff (toElem N e) ((1 / ↑N) ^ 3)
  · intro e _
    --> e : ℕ;  a✝ : e ∈ range (6 * N ^ 3)
    let σ : Equiv.Perm (Fin 3) := ⟨rankF e, axisF e, fun c => (rank_axis e c).2, fun c => (rank_axis e c).1⟩
    refine ⟨(1 / N : ℝ) • σ.permMatrix ℝ, fun c => cell N e c / N, ?_, fun Y => ?_⟩
    --> ⊢ |((1 / ↑N) • Equiv.Perm.permMatrix ℝ σ).det| = (1 / ↑N) ^ 3
    · rcases Int.units_eq_one_or σ.sign with h | h <;> simp [h]
    --> Y : V
    --> ⊢ toElem N e Y = (fun c => ↑(cell N e ↑c) / ↑N) + ((1 / ↑N) • Equiv.Perm.permMatrix ℝ σ).mulVec Y
    · ext c; rw [Matrix.smul_mulVec, Matrix.permMatrix_mulVec]; simp [toElem, σ]; /-> c : Fin 3  ⊢ (↑(cell N e ↑c) + Y (rankF e c)) / ↑N = ↑(cell N e ↑c) / ↑N + (↑N)⁻¹ * Y (rankF e c) -/ ring
  --> ⊢ ∀ (e : ℕ), Continuous (ofElem N e)
  · intro e; unfold ofElem; /-> e : ℕ  ⊢ Continuous fun X r => ↑N * X (axisF e r) - ↑(cell N e ↑(axisF e r)) -/ fun_prop
  --> ⊢ ∀ e ∈ range (6 * N ^ 3), ∀ (Y : V), ofElem N e (toElem N e Y) = Y
  · intro e _ Y; ext r; simp only [ofElem, toElem, rank_axis]; field_simp; /-> e : ℕ;  a✝ : e ∈ range (6 * N ^ 3);  Y : V;  r : Fin 3  ⊢ ↑(cell N e ↑(axisF e r)) + Y r - ↑(cell N e ↑(axisF e r)) = Y r -/ ring

lemma pd_comp {φ : V → ℝ} {T : V → V} {Y : V} (hφ : DifferentiableAt ℝ φ (T Y)) (hT : DifferentiableAt ℝ T Y) (k) (v : V)
    (h : ∀ y : ℝ, T (Y + y • Pi.single k 1) = T Y + y • v) : pd (fun Y => φ (T Y)) k Y = fderiv ℝ φ (T Y) v := by
  rw [pd, ← hφ.lineDeriv_eq_fderiv, ← (hφ.fun_comp' Y hT).lineDeriv_eq_fderiv]
  --> ⊢ lineDeriv ℝ (fun x => φ (T x)) Y (Pi.single k 1) = lineDeriv ℝ φ (T Y) v
  simp only [lineDeriv, h]

def elemW (N : ℕ) (w : ℕ → ℝ) (e : ℕ) : V := fun r => N ^ 2 * w (axis e r)
def gridMean (N : ℕ) (φ : V → ℝ) (v : ℕ → ℕ → ℕ) : ℝ := faceMean φ fun r c => v r c / N

lemma mesh_element {N : ℕ} (hN : 0 < N) {φ : V → ℝ} (hφ : ContDiff ℝ 1 φ) {w : ℕ → ℝ} {ρ Λ μ : ℝ} (hΛ : 0 < Λ) (hμ : 0 < μ)
    (hw : ∀ k < 3, 0.22 * μ ≤ N ^ 2 * w k) (hρ : ρ * (Λ + μ) ≤ Λ * μ) (e : ℕ) :
    crForm (elemW N w e) Λ (fun f => gridMean N φ fun r => vertex N e (skip f r)) ≤
      ∫ Y in K, dens (w ·) ρ φ φ (toElem N e Y) := by
  have N0 : (0:ℝ) < N := by exact_mod_cast hN
  have dT : ContDiff ℝ 1 (toElem N e) := by unfold toElem; /-> ⊢ ContDiff ℝ 1 fun Y c => (↑(cell N e ↑c) + Y (rankF e c)) / ↑N -/ fun_prop
  convert element (φ := fun Y => φ (toElem N e Y)) (w := elemW N w e) (hφ.comp dT) hΛ hμ (fun k => hw _ (axisF e k).2) hρ using 1
  --> ⊢ … = crForm (elemW N w e) Λ (refMean fun Y => φ (toElem N e Y))
  · congr 1; ext f; unfold gridMean refMean faceMean; congr 2; ext x y; congr 2; ext c
    --> f : ℕ;  x y : ℝ;  c : Fin 3  ⊢ (long)
    simp [toElem, refVertex, vertex, rankF]; ring
  --> ⊢ … = B (elemW N w e) ρ (fun Y => φ (toElem N e Y)) fun Y => φ (toElem N e Y)
  · unfold B; congr 1; ext Y
    --> Y : V  ⊢ … = dens (elemW N w e) ρ (fun Y => φ (toElem N e Y)) (fun Y => φ (toElem N e Y)) Y
    have this (k) : pd (fun Y => φ (toElem N e Y)) k Y = 1 / N * pd φ (axisF e k) (toElem N e Y) := by
      rw [pd_comp (hφ.differentiable one_ne_zero _) (dT.differentiable one_ne_zero _) k ((1 / N : ℝ) • Pi.single (axisF e k) 1)]
      --> ⊢ (fderiv ℝ φ (toElem N e Y)) ((1 / ↑N) • Pi.single (axisF e k) 1) = 1 / ↑N * pd φ (axisF e k) (toElem N e Y)
      · simp [pd]
      --> ⊢ ∀ (y : ℝ), toElem N e (Y + y • Pi.single k 1) = toElem N e Y + y • (1 / ↑N) • Pi.single (axisF e k) 1
      · intro y; ext c
        --> y : ℝ;  c : Fin 3
        --> ⊢ toElem N e (Y + y • Pi.single k 1) c = (toElem N e Y + y • (1 / ↑N) • Pi.single (axisF e k) 1) c
        have : rankF e c = k ↔ c = axisF e k := by constructor <;> rintro rfl <;> simp [rank_axis]
        simp only [toElem, Pi.add_apply, Pi.smul_apply, Pi.single_apply, this, smul_eq_mul]; /-> ⊢ (↑(cell N e ↑c) + (Y (rankF e c) + y * if c = axisF e k then 1 else 0)) / ↑N = (↑(cell N e ↑c) + Y (rankF e c)) / ↑N + y * (1 / ↑N * if c = axisF e k then 1 else 0) -/ ring
    simp only [dens, this]; congr 1
    --> ⊢ ∑ x, w ↑x * pd φ x (toElem N e Y) * pd φ x (toElem N e Y) = ∑ x, elemW N w e x * (1 / ↑N * pd φ (axisF e x) (toElem N e Y)) * (1 / ↑N * pd φ (axisF e x) (toElem N e Y))
    rw [← Equiv.sum_comp ⟨axisF e, rankF e, fun c => (rank_axis e c).1, fun c => (rank_axis e c).2⟩]
    --> ⊢ ∑ i, w ↑({ toFun := axisF e, invFun := rankF e, left_inv := ⋯, right_inv := ⋯ } i) * pd φ ({ toFun := axisF e, invFun := rankF e, left_inv := ⋯, right_inv := ⋯ } i) (toElem N e Y) * pd φ ({ toFun := axisF e, invFun := rankF e, left_inv := ⋯, right_inv := ⋯ } i) (toElem N e Y) = …
    refine sum_congr rfl fun k _ => ?_
    --> k : Fin 3;  x✝ : k ∈ univ
    --> ⊢ w ↑(… k) * pd φ (… k) (toElem N e Y) * pd φ (… k) (toElem N e Y) = elemW N w e k * (1 / ↑N * pd φ (axisF e k) (toElem N e Y)) * (1 / ↑N * pd φ (axisF e k) (toElem N e Y))
    simp only [Equiv.coe_fn_mk, elemW, axisF]; /-> ⊢ w (axis e ↑k) * pd φ ⟨axis e ↑k, ⋯⟩ (toElem N e Y) * pd φ ⟨axis e ↑k, ⋯⟩ (toElem N e Y) = ↑N ^ 2 * w (axis e ↑k) * (1 / ↑N * pd φ ⟨axis e ↑k, ⋯⟩ (toElem N e Y)) * (1 / ↑N * pd φ ⟨axis e ↑k, ⋯⟩ (toElem N e Y)) -/ field_simp

/-- If the discrete form is nonnegative on a hyperplane, then `ρ` bounds the second eigenvalue.
If it is nonnegative everywhere, then `ρ` bounds the first. -/
lemma gap_of_mesh {N n : ℕ} (hN : 0 < N) {w : ℕ → ℝ} {ρ Λ μ : ℝ} (hΛ : 0 < Λ) (hμ : 0 < μ)
    (hw : ∀ k < 3, 0.22 * μ ≤ N ^ 2 * w k) (hρ : ρ * (Λ + μ) ≤ Λ * μ) (dof : ℕ → ℕ → ℕ) (corner : ℕ → ℕ → ℕ → ℕ)
    (faces : ∀ e < 6 * N ^ 3, ∀ f < 4, if Inside N e then
      if dof e f < n then ∀ r < 3, ∀ c < 3, corner (dof e f) r c = vertex N e (skip f r) c
      else (∑ r ∈ range 3, if vertex N e (skip f r) 0 = N then 0 else 1) = 0 ∨
        (∑ r ∈ range 3, if vertex N e (skip f r) 0 = vertex N e (skip f r) 1 then 0 else 1) = 0
      else n ≤ dof e f) (ℓ : ℕ → ℝ)
    (cert : ∀ x : ℕ → ℝ, (∀ i, n ≤ i → x i = 0) → ∑ i ∈ range n, x i * ℓ i = 0 →
      0 ≤ ∑ e ∈ range (6 * N ^ 3), crForm (elemW N w e) Λ fun f => x (dof e f)) :
    ((∀ i < n, ℓ i = 0) → ∀ φ, Adm φ → 0 ≤ B (w ·) ρ φ φ) ∧ Gap (w ·) ρ := by
  have N0 : (0:ℝ) < N := by exact_mod_cast hN
  let L (φ : V → ℝ) := ∑ i ∈ range n, gridMean N φ (corner i) * ℓ i
  have pos (φ) (hφ : Adm φ) (h : L φ = 0) : 0 ≤ B (w ·) ρ φ φ := by
    rw [B, mesh_integral hN (continuous_dens hφ.1 hφ.1 _ _)]
    --> ⊢ 0 ≤ (1 / ↑N) ^ 3 * ∑ e ∈ range (6 * N ^ 3), if Inside N e then ∫ (Y : V) in K, dens (fun x => w ↑x) ρ φ φ (toElem N e Y) else 0
    refine mul_nonneg (by positivity) ((cert (fun i => if i < n then gridMean N φ (corner i) else 0)
      (fun i h => if_neg h.not_gt) (Eq.trans (sum_congr rfl fun i hi => by rw [if_pos (mem_range.1 hi)]) h)).trans
      (sum_le_sum fun e he => ?_))
    --> e : ℕ;  he : e ∈ range (6 * N ^ 3)
    --> ⊢ (crForm (elemW N w e) Λ fun f => if dof e f < n then gridMean N φ (corner (dof e f)) else 0) ≤ …
    specialize faces e (mem_range.1 he)
    --> faces : ∀ f < 4, if Inside N e then if dof e f < n then ∀ r < 3, ∀ c < 3, corner (dof e f) r c = vertex N e (skip f r) c else (∑ r ∈ range 3, if vertex N e (skip f r) 0 = N then 0 else 1) = 0 ∨ (∑ r ∈ range 3, if vertex N e (skip f r) 0 = vertex N e (skip f r) 1 then 0 else 1) = 0 else n ≤ dof e f
    split_ifs with i
    --> i : Inside N e
    --> ⊢ (crForm (elemW N w e) Λ fun f => if dof e f < n then gridMean N φ (corner (dof e f)) else 0) ≤ ∫ (Y : V) in K, dens (fun x => w ↑x) ρ φ φ (toElem N e Y)
    · refine le_of_eq_of_le ?_ (mesh_element hN hφ.1 hΛ hμ hw hρ e)
      --> ⊢ … = crForm (elemW N w e) Λ fun f => gridMean N φ fun r => vertex N e (skip f r)
      have (f) (hf : f < 4) : (if dof e f < n then gridMean N φ (corner (dof e f)) else 0) =
          gridMean N φ fun r => vertex N e (skip f r) := by
        specialize faces f hf
        --> faces : if Inside N e then if dof e f < n then ∀ r < 3, ∀ c < 3, corner (dof e f) r c = vertex N e (skip f r) c else (∑ r ∈ range 3, if vertex N e (skip f r) 0 = N then 0 else 1) = 0 ∨ (∑ r ∈ range 3, if vertex N e (skip f r) 0 = vertex N e (skip f r) 1 then 0 else 1) = 0 else n ≤ dof e f
        rw [if_pos i] at faces
        --> faces : if dof e f < n then ∀ r < 3, ∀ c < 3, corner (dof e f) r c = vertex N e (skip f r) c else (∑ r ∈ range 3, if vertex N e (skip f r) 0 = N then 0 else 1) = 0 ∨ (∑ r ∈ range 3, if vertex N e (skip f r) 0 = vertex N e (skip f r) 1 then 0 else 1) = 0
        split_ifs at faces ⊢
        --> h✝ : dof e f < n;  faces : ∀ r < 3, ∀ c < 3, corner (dof e f) r c = vertex N e (skip f r) c
        --> ⊢ gridMean N φ (corner (dof e f)) = gridMean N φ fun r => vertex N e (skip f r)
        · simp [gridMean, faceMean, faces]
        --> h✝ : ¬dof e f < n
        --> faces : (∑ r ∈ range 3, if vertex N e (skip f r) 0 = N then 0 else 1) = 0 ∨ (∑ r ∈ range 3, if vertex N e (skip f r) 0 = vertex N e (skip f r) 1 then 0 else 1) = 0
        --> ⊢ 0 = gridMean N φ fun r => vertex N e (skip f r)
        · simp only [sum_eq_zero_iff, mem_range, ite_eq_left_iff, one_ne_zero, imp_false, not_not] at faces
          --> faces : (∀ i < 3, vertex N e (skip f i) 0 = N) ∨ ∀ i < 3, vertex N e (skip f i) 0 = vertex N e (skip f i) 1
          unfold gridMean faceMean
          --> ⊢ 0 = 2 * I2 fun x y => x * φ ((fun r c => ↑((fun r => vertex N e (skip f r)) r ↑c) / ↑N) 0 + x • ((fun r c => ↑((fun r => vertex N e (skip f r)) r ↑c) / ↑N) 1 - (fun r c => ↑((fun r => vertex N e (skip f r)) r ↑c) / ↑N) 0) + (x * y) • ((fun r c => ↑((fun r => vertex N e (skip f r)) r ↑c) / ↑N) 2 - (fun r c => ↑((fun r => vertex N e (skip f r)) r ↑c) / ↑N) 1))
          refine (mul_eq_zero_of_right _ (Eq.trans ?_ I2_zero)).symm
          --> ⊢ (I2 …) = I2 fun x x_1 => 0
          congr 1; ext x y; refine mul_eq_zero_of_right _ (hφ.2 _ (faces.imp (fun h => ?_) fun h => ?_))
          --> x y : ℝ;  h : ∀ i < 3, vertex N e (skip f i) 0 = N
          --> ⊢ ((fun r c => ↑((fun r => vertex N e (skip f r)) r ↑c) / ↑N) 0 + x • ((fun r c => ↑((fun r => vertex N e (skip f r)) r ↑c) / ↑N) 1 - (fun r c => ↑((fun r => vertex N e (skip f r)) r ↑c) / ↑N) 0) + (x * y) • ((fun r c => ↑((fun r => vertex N e (skip f r)) r ↑c) / ↑N) 2 - (fun r c => ↑((fun r => vertex N e (skip f r)) r ↑c) / ↑N) 1)) 0 = 1
          · simp [h, hN.ne']
          --> x y : ℝ;  h : ∀ i < 3, vertex N e (skip f i) 0 = vertex N e (skip f i) 1
          --> ⊢ … 0 = ((fun r c => ↑((fun r => vertex N e (skip f r)) r ↑c) / ↑N) 0 + x • ((fun r c => ↑((fun r => vertex N e (skip f r)) r ↑c) / ↑N) 1 - (fun r c => ↑((fun r => vertex N e (skip f r)) r ↑c) / ↑N) 0) + (x * y) • ((fun r c => ↑((fun r => vertex N e (skip f r)) r ↑c) / ↑N) 2 - (fun r c => ↑((fun r => vertex N e (skip f r)) r ↑c) / ↑N) 1)) 1
          · simp [h]
      simp (disch := decide) only [crForm, this]
    --> i : ¬Inside N e
    --> ⊢ (crForm (elemW N w e) Λ fun f => if dof e f < n then gridMean N φ (corner (dof e f)) else 0) ≤ 0
    · simp only [if_neg i, ← not_lt] at faces
      --> faces : ∀ f < 4, ¬dof e f < n
      simp (disch := decide) only [crForm, faces]; simp
  refine ⟨fun z φ hφ => pos φ hφ (sum_eq_zero fun i hi => by rw [z i (mem_range.1 hi), mul_zero]), fun φ χ hφ hχ neg => ?_⟩
  --> φ χ : V → ℝ;  hφ : Adm φ;  hχ : Adm χ;  neg : B (fun x => w ↑x) ρ φ φ < 0
  --> ⊢ B (fun x => w ↑x) ρ φ φ * B (fun x => w ↑x) ρ χ χ ≤ B (fun x => w ↑x) ρ φ χ ^ 2
  have l0 : L φ ≠ 0 := fun h => (pos φ hφ h).not_gt neg
  obtain ⟨z, hz⟩ : ∃ z, z * L φ + L χ = 0 := ⟨-L χ / L φ, by field_simp; /-> ⊢ L χ * (-1 + 1) = 0 -/ ring⟩
  have c1 := hφ.1.continuous; have c2 := hχ.1.continuous
  --> c1 : Continuous φ;  c2 : Continuous χ
  have p := pos (fun X => z * φ X + χ X) ⟨(contDiff_const.mul hφ.1).add hχ.1, fun X h => by simp [hφ.2 X h, hχ.2 X h]⟩ (by
    --> ⊢ (L fun X => z * φ X + χ X) = 0
    rw [← hz]; simp only [L, mul_sum, ← sum_add_distrib]
    --> ⊢ ∑ i ∈ range n, gridMean N (fun X => z * φ X + χ X) (corner i) * ℓ i = ∑ x ∈ range n, (z * (gridMean N φ (corner x) * ℓ x) + gridMean N χ (corner x) * ℓ x)
    refine sum_congr rfl fun i _ => ?_
    --> i : ℕ;  x✝ : i ∈ range n  ⊢ … = z * (gridMean N φ (corner i) * ℓ i) + gridMean N χ (corner i) * ℓ i
    simp only [gridMean, faceMean, mul_add, mul_left_comm _ z]
    rw [I2_add (by fun_prop) (by fun_prop), I2_mul]; ring)
  --> p : 0 ≤ B (fun x => w ↑x) ρ (fun X => z * φ X + χ X) fun X => z * φ X + χ X
  have d (k X) : pd (fun X => z * φ X + χ X) k X = z * pd φ k X + pd χ k X := by
    rw [pd, (((hφ.1.differentiable one_ne_zero X).hasFDerivAt.const_mul z).fun_add
      (hχ.1.differentiable one_ne_zero X).hasFDerivAt).fderiv]; /-> ⊢ (z • fderiv ℝ φ X + fderiv ℝ χ X) (Pi.single k 1) = z * pd φ k X + pd χ k X -/ simp [pd]
  have e : B (w ·) ρ (fun X => z * φ X + χ X) (fun X => z * φ X + χ X) =
      z ^ 2 * B (w ·) ρ φ φ + 2 * z * B (w ·) ρ φ χ + B (w ·) ρ χ χ := by
    have := continuous_dens hφ.1 hφ.1 (w ·) ρ; have := continuous_dens hφ.1 hχ.1 (w ·) ρ
    --> this✝ : Continuous (dens (fun x => w ↑x) ρ φ φ);  this : Continuous (dens (fun x => w ↑x) ρ φ χ)
    have := continuous_dens hχ.1 hχ.1 (w ·) ρ
    --> this : Continuous (dens (fun x => w ↑x) ρ χ χ)
    simp only [B, ← integral_const_mul]
    --> ⊢ ∫ (X : V) in K, dens (fun x => w ↑x) ρ (fun X => z * φ X + χ X) (fun X => z * φ X + χ X) X = ((∫ (a : V) in K, z ^ 2 * dens (fun x => w ↑x) ρ φ φ a) + ∫ (a : V) in K, 2 * z * dens (fun x => w ↑x) ρ φ χ a) + ∫ (X : V) in K, dens (fun x => w ↑x) ρ χ χ X
    rw [← integral_add (by integrable) (by integrable), ← integral_add (by integrable) (by integrable)]
    --> ⊢ … = ∫ (a : V) in K, … + … + dens (fun x => w ↑x) ρ χ χ a
    congr 1; ext X; simp only [dens, d, Fin.sum_univ_three]; /-> X : V  ⊢ (long) -/ ring
  rw [e] at p
  --> p : 0 ≤ z ^ 2 * B (fun x => w ↑x) ρ φ φ + 2 * z * B (fun x => w ↑x) ρ φ χ + B (fun x => w ↑x) ρ χ χ
  linarith [mul_nonneg (neg_pos.2 neg).le p, sq_nonneg (z * B (w ·) ρ φ φ + B (w ·) ρ φ χ)]

/-- Assembles element matrices into rows, given a list of the elements at each face. -/
lemma assemble {E n : ℕ} (dof place elem side : ℕ → ℕ → ℕ) (cnt : ℕ → ℕ) (loc : ℕ → ℕ → ℕ → ℝ)
    (h1 : ∀ i < n, ∀ t < cnt i, elem i t < E ∧ side i t < 4 ∧ dof (elem i t) (side i t) = i ∧ place (elem i t) (side i t) = t)
    (h2 : ∀ e < E, ∀ f < 4, n ≤ dof e f ∨
      place e f < cnt (dof e f) ∧ elem (dof e f) (place e f) = e ∧ side (dof e f) (place e f) = f)
    (x : ℕ → ℝ) (hx : ∀ i, n ≤ i → x i = 0) :
    ∑ i ∈ range n, ∑ j ∈ range n, x i * x j *
      ∑ t ∈ range (cnt i), ∑ q ∈ range 4, (if dof (elem i t) q = j then loc (elem i t) (side i t) q else 0) =
    ∑ e ∈ range E, ∑ p ∈ range 4, ∑ q ∈ range 4, x (dof e p) * x (dof e q) * loc e p q := by
  trans ∑ i ∈ range n, ∑ t ∈ range (cnt i), ∑ q ∈ range 4, x i * x (dof (elem i t) q) * loc (elem i t) (side i t) q
  --> ⊢ … = ∑ i ∈ range n, ∑ t ∈ range (cnt i), ∑ q ∈ range 4, x i * x (dof (elem i t) q) * loc (elem i t) (side i t) q
  · refine sum_congr rfl fun i _ => ?_
    --> i : ℕ;  x✝ : i ∈ range n  ⊢ (∑ j ∈ range n, …) = …
    simp only [mul_sum]
    --> ⊢ (∑ x_1 ∈ range n, ∑ x_2 ∈ range (cnt i), ∑ i_1 ∈ range 4, x i * x x_1 * if dof (elem i x_2) i_1 = x_1 then loc (elem i x_2) (side i x_2) i_1 else 0) = …
    rw [sum_comm]; refine sum_congr rfl fun t _ => ?_
    --> t : ℕ;  x✝ : t ∈ range (cnt i)
    --> ⊢ (∑ x_1 ∈ range n, ∑ i_1 ∈ range 4, x i * x x_1 * if dof (elem i t) i_1 = x_1 then loc (elem i t) (side i t) i_1 else 0) = …
    rw [sum_comm]; refine sum_congr rfl fun q _ => ?_
    --> q : ℕ;  x✝ : q ∈ range 4
    --> ⊢ (∑ x_1 ∈ range n, x i * x x_1 * if dof (elem i t) q = x_1 then loc (elem i t) (side i t) q else 0) = …
    simp +contextual [hx]
  --> ⊢ ∑ i ∈ range n, ∑ t ∈ range (cnt i), ∑ q ∈ range 4, x i * x (dof (elem i t) q) * loc (elem i t) (side i t) q = …
  rw [sum_sigma' (range n), sum_sigma' (range E)]
  --> ⊢ ∑ x_1 ∈ (range n).sigma fun i => range (cnt i), ∑ q ∈ range 4, x x_1.fst * x (dof (elem x_1.fst x_1.snd) q) * loc (elem x_1.fst x_1.snd) (side x_1.fst x_1.snd) q = ∑ x_1 ∈ (range E).sigma fun e => range 4, ∑ q ∈ range 4, x (dof x_1.fst x_1.snd) * x (dof x_1.fst q) * loc x_1.fst x_1.snd q
  refine sum_of_injOn (fun a => ⟨elem a.1 a.2, side a.1 a.2⟩) ?_ ?_ ?_ ?_
  --> ⊢ Set.InjOn (fun a => ⟨elem a.fst a.snd, side a.fst a.snd⟩) ↑((range n).sigma fun i => range (cnt i))
  · rintro ⟨i, t⟩ a ⟨j, u⟩ b e
    --> i t : ℕ;  a : ⟨i, t⟩ ∈ ↑((range n).sigma fun i => range (cnt i));  j u : ℕ
    --> b : ⟨j, u⟩ ∈ ↑((range n).sigma fun i => range (cnt i))
    --> e : (fun a => ⟨elem a.fst a.snd, side a.fst a.snd⟩) ⟨i, t⟩ = (fun a => ⟨elem a.fst a.snd, side a.fst a.snd⟩) ⟨j, u⟩
    --> ⊢ ⟨i, t⟩ = ⟨j, u⟩
    simp at a b e ⊢
    --> a : i < n ∧ t < cnt i;  b : j < n ∧ u < cnt j;  e : elem i t = elem j u ∧ side i t = side j u
    --> ⊢ i = j ∧ t = u
    have := h1 i a.1 t a.2; have := h1 j b.1 u b.2; /-> this✝ : elem i t < E ∧ side i t < 4 ∧ dof (elem i t) (side i t) = i ∧ place (elem i t) (side i t) = t;  this : elem j u < E ∧ side j u < 4 ∧ dof (elem j u) (side j u) = j ∧ place (elem j u) (side j u) = u -/ grind
  --> ⊢ Set.MapsTo (fun a => ⟨elem a.fst a.snd, side a.fst a.snd⟩) ↑((range n).sigma fun i => range (cnt i)) ↑((range E).sigma fun e => range 4)
  · rintro ⟨i, t⟩ a; simp at a ⊢; have := h1 i a.1 t a.2; /-> i t : ℕ;  a : i < n ∧ t < cnt i;  this : elem i t < E ∧ side i t < 4 ∧ dof (elem i t) (side i t) = i ∧ place (elem i t) (side i t) = t  ⊢ elem i t < E ∧ side i t < 4 -/ tauto
  --> ⊢ ∀ i ∈ (range E).sigma fun e => range 4, i ∉ (fun a => ⟨elem a.fst a.snd, side a.fst a.snd⟩) '' ↑((range n).sigma fun i => range (cnt i)) → ∑ q ∈ range 4, x (dof i.fst i.snd) * x (dof i.fst q) * loc i.fst i.snd q = 0
  · rintro ⟨e, f⟩ a b; simp at a
    --> e f : ℕ
    --> b : ⟨e, f⟩ ∉ (fun a => ⟨elem a.fst a.snd, side a.fst a.snd⟩) '' ↑((range n).sigma fun i => range (cnt i))
    --> a : e < E ∧ f < 4
    --> ⊢ ∑ q ∈ range 4, x (dof ⟨e, f⟩.fst ⟨e, f⟩.snd) * x (dof ⟨e, f⟩.fst q) * loc ⟨e, f⟩.fst ⟨e, f⟩.snd q = 0
    rcases le_or_gt n (dof e f) with h | h
    --> h : n ≤ dof e f
    · simp [hx _ h]
    --> h : dof e f < n
    · have := (h2 e a.1 f a.2).resolve_left h.not_ge
      --> this : place e f < cnt (dof e f) ∧ elem (dof e f) (place e f) = e ∧ side (dof e f) (place e f) = f
      exact absurd ⟨⟨dof e f, place e f⟩, by simp [h, this], by simp [this]⟩ b
  --> ⊢ ∀ i ∈ …, ∑ q ∈ range 4, x i.fst * x (dof (elem i.fst i.snd) q) * loc (elem i.fst i.snd) (side i.fst i.snd) q = ∑ q ∈ range 4, x (dof ⟨elem i.fst i.snd, side i.fst i.snd⟩.fst ⟨elem i.fst i.snd, side i.fst i.snd⟩.snd) * x (dof ⟨elem i.fst i.snd, side i.fst i.snd⟩.fst q) * loc ⟨elem i.fst i.snd, side i.fst i.snd⟩.fst ⟨elem i.fst i.snd, side i.fst i.snd⟩.snd q
  · rintro ⟨i, t⟩ a; simp at a; /-> i t : ℕ;  a : i < n ∧ t < cnt i  ⊢ (long) -/ simp [h1 i a.1 t a.2]

/-- An approximate sparse `L D Lᵀ` with one negative pivot shows that a form is nonnegative on a hyperplane. -/
lemma inertia {n neg : ℕ} {δ : ℝ} (A : ℕ → ℕ → ℝ) (len : ℕ → ℕ) (col : ℕ → ℕ → ℕ) (val : ℕ → ℕ → ℝ) (d : ℕ → ℝ)
    (hc : ∀ i < n, ∀ t < len i, col i t < n) (hd : ∀ r < n, r = neg ∨ 0 < d r)
    (h : ∀ i < n, ∑ j ∈ range n, |A i j - (if i = j then n * δ else 0) -
      ∑ u ∈ range (len j), val j u * (d (col j u) * ∑ t ∈ range (len i), if col i t = col j u then val i t else 0)| ≤ δ) :
    ∃ ℓ : ℕ → ℝ, (n ≤ neg → ∀ i < n, ℓ i = 0) ∧
      ∀ x : ℕ → ℝ, ∑ i ∈ range n, x i * ℓ i = 0 → 0 ≤ ∑ i ∈ range n, ∑ j ∈ range n, x i * x j * A i j := by
  obtain ⟨L, hL⟩ : ∃ L : ℕ → ℕ → ℝ, ∀ i r, (∑ t ∈ range (len i), if col i t = r then val i t else 0) = L i r := ⟨_, fun _ _ => rfl⟩
  refine ⟨(L · neg), fun big i hi => (hL i neg).symm.trans (sum_eq_zero fun t ht => if_neg ((hc i hi t (mem_range.1 ht)).trans_le big).ne),
    fun x hx => ?_⟩
  --> x : ℕ → ℝ;  hx : ∑ i ∈ range n, x i * (fun x => L x neg) i = 0
  have row (j) (hj : j < n) (F : ℕ → ℝ) : ∑ u ∈ range (len j), val j u * F (col j u) = ∑ r ∈ range n, L j r * F r := by
    simp only [← hL, sum_mul]; rw [sum_comm]
    --> ⊢ … = ∑ y ∈ range (len j), ∑ x ∈ range n, (if col j y = x then val j y else 0) * F x
    exact sum_congr rfl fun u hu => by simp [hc j hj u (mem_range.1 hu)]
  have key : ∀ i ∈ range n, ∀ j ∈ range n, ∑ r ∈ range n, d r * ((x i * L i r) * (x j * L j r)) +
      (if i = j then n * δ * (x i * x j) else 0) - δ / 2 * (x i * x i) - δ / 2 * (x j * x j) ≤ x i * x j * A i j := by
    intro i hi j hj
    --> i : ℕ;  hi : i ∈ range n;  j : ℕ;  hj : j ∈ range n
    have b := le_trans (single_le_sum (fun _ _ => abs_nonneg _) hj) (h i (mem_range.1 hi))
    --> b : |(A i j - if i = j then ↑n * δ else 0) - ∑ u ∈ range (len j), val j u * (d (col j u) * ∑ t ∈ range (len i), if col i t = col j u then val i t else 0)| ≤ δ
    simp only [hL] at b
    --> b : |(A i j - if i = j then ↑n * δ else 0) - ∑ x ∈ range (len j), val j x * (d (col j x) * L i (col j x))| ≤ δ
    rw [row j (mem_range.1 hj) fun r => d r * L i r, abs_le] at b
    --> b : -δ ≤ … - ∑ r ∈ range n, L j r * (d r * L i r) ∧ (A i j - if i = j then ↑n * δ else 0) - ∑ r ∈ range n, L j r * (d r * L i r) ≤ δ
    have : ∑ r ∈ range n, d r * ((x i * L i r) * (x j * L j r)) = x i * x j * ∑ r ∈ range n, L j r * (d r * L i r) := by
      rw [mul_sum]; /-> ⊢ … = ∑ i_1 ∈ range n, x i * x j * (L j i_1 * (d i_1 * L i i_1)) -/ exact sum_congr rfl fun _ _ => by ring
    rw [this]
    --> ⊢ (x i * x j * ∑ r ∈ range n, L j r * (d r * L i r) + …) - δ / 2 * (x i * x i) - δ / 2 * (x j * x j) ≤ x i * x j * A i j
    split_ifs at b ⊢ <;>
      linarith [mul_le_mul_of_nonneg_left b.1 (sq_nonneg (x i + x j)), mul_le_mul_of_nonneg_left b.2 (sq_nonneg (x i - x j))]
  refine le_trans ?_ (sum_le_sum fun i hi => sum_le_sum (key i hi))
  --> ⊢ 0 ≤ ∑ i ∈ range n, ∑ i_1 ∈ range n, ((∑ r ∈ range n, d r * (x i * L i r * (x i_1 * L i_1 r)) + if i = i_1 then ↑n * δ * (x i * x i_1) else 0) - δ / 2 * (x i * x i) - δ / 2 * (x i_1 * x i_1))
  have sq : 0 ≤ ∑ i ∈ range n, ∑ j ∈ range n, ∑ r ∈ range n, d r * ((x i * L i r) * (x j * L j r)) := by
    rw [sum_comm_cycle]; refine sum_nonneg fun r hr => ?_
    --> r : ℕ;  hr : r ∈ range n
    --> ⊢ 0 ≤ ∑ x_1 ∈ range n, ∑ y ∈ range n, d r * (x x_1 * L x_1 r * (x y * L y r))
    simp only [← mul_sum, ← sum_mul]
    --> ⊢ 0 ≤ d r * ((∑ i ∈ range n, x i * L i r) * ∑ i ∈ range n, x i * L i r)
    rcases hd r (mem_range.1 hr) with rfl | p
    --> hd : ∀ r_1 < n, r_1 = r ∨ 0 < d r_1;  hx : ∑ i ∈ range n, x i * (fun x => L x r) i = 0
    · simp [hx]
    --> p : 0 < d r
    · exact mul_nonneg p.le (mul_self_nonneg _)
  have dg : ∑ i ∈ range n, ∑ j ∈ range n, (if i = j then n * δ * (x i * x j) else 0) = n * δ * ∑ i ∈ range n, x i * x i := by
    rw [mul_sum]; /-> ⊢ … = ∑ i ∈ range n, ↑n * δ * (x i * x i) -/ exact sum_congr rfl fun i hi => by rw [sum_ite_eq, if_pos hi]
  simp only [sum_sub_distrib, sum_add_distrib, dg, sum_const, card_range, nsmul_eq_mul]
  --> ⊢ 0 ≤ ∑ x_1 ∈ range n, ∑ x_2 ∈ range n, ∑ r ∈ range n, d r * (x x_1 * L x_1 r * (x x_2 * L x_2 r)) + ↑n * δ * ∑ i ∈ range n, x i * x i - ∑ x_1 ∈ range n, ↑n * (δ / 2 * (x x_1 * x x_1)) - ↑n * ∑ x_1 ∈ range n, δ / 2 * (x x_1 * x x_1)
  simp only [← mul_sum]
  --> ⊢ 0 ≤ … - ↑n * (δ / 2 * ∑ i ∈ range n, x i * x i) - ↑n * (δ / 2 * ∑ i ∈ range n, x i * x i)
  linarith

end Dot
end

/-! ## Lipschitz functions that vanish outside the pyramid are limits of states -/
noncomputable section
namespace Dot
open Set Filter Topology
open scoped Convolution NNReal

/-- The pyramid, in the coordinates `(1 - z/h, 2x, 2y)`. -/
def Pyr : Set V := {X | X 0 < 1 ∧ |X 1| < X 0 ∧ |X 2| < X 0}
def State (φ : V → ℝ) : Prop := ContDiff ℝ (⊤ : ℕ∞) φ ∧ HasCompactSupport φ ∧ tsupport φ ⊆ Pyr
def Lip (C : ℝ≥0) (u : V → ℝ) : Prop := LipschitzWith C u ∧ ∀ X ∉ Pyr, u X = 0
abbrev Jet := V × ℝ × V
def jet (u : V → ℝ) (X : V) : Jet := (X, u X, fun k => pd u k X)
def Lim (f : ℕ → V → ℝ) (u : V → ℝ) : Prop :=
  (∃ C, ∀ n, Lip C (f n)) ∧ ∀ᵐ X, Tendsto (fun n => jet (f n) X) atTop (𝓝 (jet u X))

lemma Pyr_sub : Pyr ⊆ Metric.closedBall 0 1 := by
  rintro X ⟨a, b, c⟩
  --> X : V;  a : X 0 < 1;  b : |X 1| < X 0;  c : |X 2| < X 0  ⊢ X ∈ Metric.closedBall 0 1
  rw [mem_closedBall_zero_iff, pi_norm_le_iff_of_nonneg zero_le_one]
  --> ⊢ ∀ (i : Fin 3), ‖X i‖ ≤ 1
  intro i; /-> i : Fin 3 -/ fin_cases i <;> simp <;> grind
lemma K_Pyr : K ⊆ Pyr := by rintro X ⟨a, b, c, d⟩; /-> X : V;  a : 0 < X 2;  b : X 2 < X 1;  c : X 1 < X 0;  d : X 0 < 1  ⊢ X ∈ Pyr -/ refine ⟨d, ?_, ?_⟩ <;> grind

lemma Lip.jet_le {C u} (h : Lip C u) {X : V} (hX : X ∈ Metric.closedBall 0 1) : jet u X ∈ Metric.closedBall 0 (max 1 C) := by
  rw [mem_closedBall_zero_iff] at hX ⊢
  --> hX : ‖X‖ ≤ 1  ⊢ ‖jet u X‖ ≤ max 1 ↑C
  refine max_le_max hX (max_le ?_ ((pi_norm_le_iff_of_nonneg C.2).2 fun k => ?_))
  --> ⊢ ‖(jet u X).2.1‖ ≤ ↑C
  · exact (h.1.norm_le_mul (h.2 0 (by simp [Pyr])) X).trans (mul_le_of_le_one_right C.2 hX)
  --> k : Fin 3  ⊢ ‖(jet u X).2.2 k‖ ≤ ↑C
  · exact ((fderiv ℝ u X).unit_le_opNorm _ (by simp [Pi.norm_single])).trans (norm_fderiv_le_of_lipschitz ℝ h.1)

lemma meas_jet {u : V → ℝ} (h : Continuous u) : Measurable (jet u) :=
  measurable_id.prodMk (h.measurable.prodMk (measurable_pi_lambda _ fun _ => measurable_fderiv_apply_const ℝ u _))

lemma Lip.integrable {C u} (h : Lip C u) {Φ : Jet → ℝ} (hΦ : Continuous Φ) :
    IntegrableOn (fun X => Φ (jet u X)) (Metric.closedBall 0 1) := by
  obtain ⟨M, hM⟩ := (isCompact_closedBall (0 : Jet) (max 1 C)).exists_bound_of_continuousOn hΦ.continuousOn
  --> M : ℝ;  hM : ∀ x ∈ Metric.closedBall 0 (max 1 ↑C), ‖Φ x‖ ≤ M
  exact Measure.integrableOn_of_bounded measure_closedBall_lt_top.ne (hΦ.measurable.comp (meas_jet h.1.continuous)).aestronglyMeasurable
    (ae_restrict_of_forall_mem measurableSet_closedBall fun X hX => hM _ (h.jet_le hX))

lemma Lim.integral {f u} (h : Lim f u) (Φ : Jet → ℝ) (hΦ : Continuous Φ) :
    Tendsto (fun n => ∫ X in K, Φ (jet (f n) X)) atTop (𝓝 (∫ X in K, Φ (jet u X))) := by
  obtain ⟨⟨C, h⟩, l⟩ := h
  --> l : ∀ᵐ (X : V), Tendsto (fun n => jet (f n) X) atTop (𝓝 (jet u X));  C : ℝ≥0
  --> h : ∀ (n : ℕ), Lip C (f n)
  obtain ⟨M, hM⟩ := (isCompact_closedBall (0 : Jet) (max 1 C)).exists_bound_of_continuousOn hΦ.continuousOn
  --> M : ℝ;  hM : ∀ x ∈ Metric.closedBall 0 (max 1 ↑C), ‖Φ x‖ ≤ M
  exact tendsto_integral_of_dominated_convergence (fun _ => M)
    (fun n => (hΦ.measurable.comp (meas_jet (h n).1.continuous)).aestronglyMeasurable) (by integrable)
    (fun n => ae_restrict_of_forall_mem meas_K fun X hX => hM _ ((h n).jet_le (Pyr_sub (K_Pyr hX))))
    (ae_restrict_of_ae (l.mono fun X t => (hΦ.tendsto _).comp t))

lemma mollify {C u} (h : Lip C u) (hs : tsupport u ⊆ Pyr) : ∃ f, (∀ n, State (f n)) ∧ Lim f u := by
  have cu := h.1.continuous
  --> cu : Continuous u
  have cs : HasCompactSupport u := (isCompact_closedBall 0 1).of_isClosed_subset (isClosed_tsupport u) (hs.trans Pyr_sub)
  have op : IsOpen Pyr := by refine (isOpen_lt ?_ ?_).and ((isOpen_lt ?_ ?_).and (isOpen_lt ?_ ?_)) <;> fun_prop
  obtain ⟨δ, δ0, hδ⟩ := cs.isCompact.exists_cthickening_subset_open op hs
  --> δ : ℝ;  δ0 : 0 < δ;  hδ : Metric.cthickening δ (tsupport u) ⊆ Pyr
  obtain ⟨r, -, hr, r0⟩ := exists_seq_strictAnti_tendsto' δ0
  --> r : ℕ → ℝ;  hr : ∀ (n : ℕ), r n ∈ Ioo 0 δ;  r0 : Tendsto r atTop (𝓝 0)
  let b (n : ℕ) : ContDiffBump (0 : V) := ⟨r n / 2, r n, half_pos (hr n).1, half_lt_self (hr n).1⟩
  let f (n : ℕ) : V → ℝ := (b n).normed volume ⋆ u
  have fe (n X) : f n X = ∫ Y, (b n).normed volume Y * u (X - Y) := rfl
  have int (n X) : Integrable fun Y => (b n).normed volume Y * u (X - Y) :=
    ((b n).continuous_normed.mul (by fun_prop)).integrable_of_hasCompactSupport (b n).hasCompactSupport_normed.mul_right
  have st (n) : State (f n) := by
    refine ⟨(b n).hasCompactSupport_normed.contDiff_convolution_left _ (b n).contDiff_normed cu.locallyIntegrable,
      (b n).hasCompactSupport_normed.convolution _ cs, (closure_minimal (fun X hX => ?_) Metric.isClosed_cthickening).trans hδ⟩
    --> X : V;  hX : X ∈ Function.support (f n)  ⊢ X ∈ Metric.cthickening δ (tsupport u)
    obtain ⟨p, hp, q, hq, rfl⟩ := support_convolution_subset _ hX
    --> p : V;  hp : p ∈ Function.support ((b n).normed volume);  q : V;  hq : q ∈ Function.support u
    --> hX : (fun x1 x2 => x1 + x2) p q ∈ Function.support (f n)
    --> ⊢ (fun x1 x2 => x1 + x2) p q ∈ Metric.cthickening δ (tsupport u)
    rw [(b n).support_normed_eq, mem_ball_zero_iff] at hp
    --> hp : ‖p‖ < (b n).rOut
    exact Metric.mem_cthickening_of_dist_le _ q _ _ (subset_tsupport _ hq) (by simpa using (hp.trans (hr n).2).le)
  have lip (n X X' Y) : ‖(b n).normed volume Y * u (X - Y) - (b n).normed volume Y * u (X' - Y)‖ ≤
      (b n).normed volume Y * C * ‖X - X'‖ := by
    rw [← mul_sub, norm_mul, Real.norm_of_nonneg ((b n).nonneg_normed _), mul_assoc]
    --> ⊢ (b n).normed volume Y * ‖u (X - Y) - u (X' - Y)‖ ≤ (b n).normed volume Y * (↑C * ‖X - X'‖)
    exact mul_le_mul_of_nonneg_left (by simpa using h.1.norm_sub_le (X - Y) (X' - Y)) ((b n).nonneg_normed _)
  have der (n k X) : pd (f n) k X = ((b n).normed volume ⋆ pd u k) X := by
    obtain ⟨i, d⟩ := hasFDerivAt_integral_of_dominated_loc_of_lip' (𝕜 := ℝ) (μ := volume) (x₀ := X)
      (F := fun X Y => (b n).normed volume Y * u (X - Y)) (F' := fun Y => (b n).normed volume Y • fderiv ℝ u (X - Y))
      univ_mem (fun X _ => (int n X).1) (int n X)
      ((b n).continuous_normed.aestronglyMeasurable.smul ((measurable_fderiv ℝ u).comp (by fun_prop)).aestronglyMeasurable)
      (.of_forall fun Y X' _ => lip n X' X Y) ((b n).integrable_normed.mul_const _)
      (((Measure.measurePreserving_sub_left volume X).quasiMeasurePreserving.ae h.1.ae_differentiableAt).mono fun Y d =>
        ((hasFDerivAt_comp_sub Y).2 d.hasFDerivAt).const_mul _)
    --> i : Integrable (fun Y => (b n).normed volume Y • fderiv ℝ u (X - Y)) volume
    --> d : HasFDerivAt (fun x => ∫ (a : V), (b n).normed volume a * u (x - a)) (∫ (a : V), (b n).normed volume a • fderiv ℝ u (X - a)) X
    rw [pd, funext (fe n), d.fderiv, ContinuousLinearMap.integral_apply i]; /-> ⊢ ∫ (x : V), ((b n).normed volume x • fderiv ℝ u (X - x)) (Pi.single k 1) = … -/ rfl
  refine ⟨f, st, ⟨C, fun n => ⟨.of_dist_le_mul fun X X' => ?_, fun X hX => image_eq_zero_of_notMem_tsupport fun m => hX ((st n).2.2 m)⟩⟩, ?_⟩
  --> n : ℕ;  X X' : V  ⊢ dist (f n X) (f n X') ≤ ↑C * dist X X'
  · rw [dist_eq_norm, dist_eq_norm, fe, fe, ← integral_sub (int n X) (int n X')]
    --> ⊢ ‖∫ (a : V), (b n).normed volume a * u (X - a) - (b n).normed volume a * u (X' - a)‖ ≤ ↑C * ‖X - X'‖
    refine (norm_integral_le_of_norm_le (((b n).integrable_normed.mul_const _).mul_const _) (.of_forall (lip n X X'))).trans ?_
    --> ⊢ ∫ (x : V), (b n).normed volume x * ↑C * ‖X - X'‖ ∂volume ≤ ↑C * ‖X - X'‖
    simp [integral_mul_const, (b n).integral_normed]
  --> ⊢ ∀ᵐ (X : V), Tendsto (fun n => jet (f n) X) atTop (𝓝 (jet u X))
  · have this (k) := ContDiffBump.ae_convolution_tendsto_right_of_locallyIntegrable (φ := b) (μ := volume) (K := 2) (g := pd u k) r0
      (.of_forall fun n => by simp only [b]; /-> k : Fin 3;  n : ℕ  ⊢ r n ≤ 2 * (r n / 2) -/ linarith)
      ((memLp_top_of_bound (measurable_fderiv_apply_const ℝ u _).aestronglyMeasurable C (.of_forall fun X =>
        ((fderiv ℝ u X).unit_le_opNorm _ (by simp [Pi.norm_single])).trans (norm_fderiv_le_of_lipschitz ℝ h.1))).locallyIntegrable le_top)
    --> this : ∀ (k : Fin 3), ∀ᵐ (x₀ : V), Tendsto (fun i => ((b i).normed volume ⋆[ContinuousLinearMap.lsmul ℝ ℝ, volume] pd u k) x₀) atTop (𝓝 (pd u k x₀))
    filter_upwards [ae_all_iff.2 this] with X hX
    --> X : V
    --> hX : ∀ (i : Fin 3), Tendsto (fun i_1 => ((b i_1).normed volume ⋆[ContinuousLinearMap.lsmul ℝ ℝ, volume] pd u i) X) atTop (𝓝 (pd u i X))
    simp only [jet, der]
    --> ⊢ Tendsto (fun n => (X, f n X, fun k => ((b n).normed volume ⋆[ContinuousLinearMap.lsmul ℝ ℝ, volume] pd u k) X)) atTop (𝓝 (X, u X, fun k => pd u k X))
    exact tendsto_const_nhds.prodMk_nhds ((ContDiffBump.convolution_tendsto_right_of_continuous (φ := b) r0 cu X).prodMk_nhds
      (tendsto_pi_nhds.2 hX))

lemma level_set {u : V → ℝ} (cu : Continuous u) : ∀ᵐ X, u X = 0 → fderiv ℝ u X = 0 := by
  let S := {X | u X = 0 ∧ DifferentiableAt ℝ u X}
  have mS : MeasurableSet S := (measurableSet_eq_fun cu.measurable measurable_const).inter (measurableSet_of_differentiableAt ℝ u)
  have : ApproximatesLinearOn (fun X => u X • (1 : V)) (0 : V →L[ℝ] V) S 0 := fun X hX Y hY => by simp [hX.1, hY.1]
  have := this.norm_fderiv_sub_le volume mS (fun X => (fderiv ℝ u X).smulRight 1)
    fun X hX => (hX.2.hasFDerivAt.smul_const _).hasFDerivWithinAt
  --> this : ∀ᵐ (x : V) ∂volume.restrict S, ‖(fderiv ℝ u x).smulRight 1 - 0‖₊ ≤ 0
  filter_upwards [(ae_restrict_iff' mS).1 this] with X h z
  --> X : V;  h : X ∈ S → ‖(fderiv ℝ u X).smulRight 1 - 0‖₊ ≤ 0;  z : u X = 0
  by_cases d : DifferentiableAt ℝ u X
  --> d : DifferentiableAt ℝ u X
  · simpa using h ⟨z, d⟩
  --> d : ¬DifferentiableAt ℝ u X
  · exact fderiv_zero_of_not_differentiableAt d

lemma truncate {C u} (h : Lip C u) : ∃ f, (∀ n, Lip C (f n) ∧ tsupport (f n) ⊆ Pyr) ∧ Lim f u := by
  have cu := h.1.continuous
  --> cu : Continuous u
  obtain ⟨r, -, hr, r0⟩ := exists_seq_strictAnti_tendsto (0:ℝ)
  --> r : ℕ → ℝ;  hr : ∀ (n : ℕ), 0 < r n;  r0 : Tendsto r atTop (𝓝 0)
  let f (n : ℕ) (X : V) := u X - max (-r n) (min (r n) (u X))
  have z (n X) (h : |u X| < r n) : f n X = 0 := by simp only [f]; /-> ⊢ u X - max (-r n) (min (r n) (u X)) = 0 -/ grind
  have lip (n) : Lip C (f n) := by
    refine ⟨.of_dist_le_mul fun X Y => le_trans ?_ (h.1.dist_le_mul X Y), fun X hX => z n X (by simp [h.2 X hX, hr])⟩
    --> X Y : V  ⊢ dist (f n X) (f n Y) ≤ dist (u X) (u Y)
    have := hr n
    --> this : 0 < r n
    simp only [Real.dist_eq, f]; /-> ⊢ |u X - max (-r n) (min (r n) (u X)) - (u Y - max (-r n) (min (r n) (u Y)))| ≤ |u X - u Y| -/ grind
  refine ⟨f, fun n => ⟨lip n, (closure_minimal (s := Function.support (f n)) (t := {X | r n ≤ |u X|}) (fun X hX => not_lt.1 fun l => hX (z n X l))
    (isClosed_le continuous_const cu.abs)).trans fun X hX => by_contra fun o => (hr n).not_ge (by simpa [h.2 X o] using hX)⟩,
    ⟨C, lip⟩, ?_⟩
  --> ⊢ ∀ᵐ (X : V), Tendsto (fun n => jet (f n) X) atTop (𝓝 (jet u X))
  filter_upwards [level_set cu] with X hX
  --> X : V;  hX : u X = 0 → fderiv ℝ u X = 0
  have ev : ∀ᶠ n in atTop, fderiv ℝ (f n) X = fderiv ℝ u X := by
    rcases lt_trichotomy (u X) 0 with s | s | s
    --> s : u X < 0
    · filter_upwards [r0.eventually_lt_const (neg_pos.2 s)] with n hn
      --> n : ℕ;  hn : r n < -u X
      rw [← fderiv_add_const (f := u) (r n)]; refine EventuallyEq.fderiv_eq ?_
      --> ⊢ f n =ᶠ[𝓝 X] fun y => u y + r n
      filter_upwards [(cu.tendsto X).eventually_lt_const (lt_neg.1 hn)] with Y hY
      --> Y : V;  hY : u Y < -r n  ⊢ f n Y = u Y + r n
      have := hr n; simp only [f]; /-> this : 0 < r n  ⊢ u Y - max (-r n) (min (r n) (u Y)) = u Y + r n -/ grind
    --> s : u X = 0
    · refine .of_forall fun n => ?_
      --> n : ℕ
      rw [hX s, ← fderiv_const_apply (0:ℝ) (x := X)]
      --> ⊢ fderiv ℝ (f n) X = fderiv ℝ (fun x => 0) X
      exact EventuallyEq.fderiv_eq (((cu.abs.tendsto X).eventually_lt_const (by simp [s, hr])).mono (z n))
    --> s : 0 < u X
    · filter_upwards [r0.eventually_lt_const s] with n hn
      --> n : ℕ;  hn : r n < u X
      rw [← fderiv_sub_const (f := u) (r n)]; refine EventuallyEq.fderiv_eq ?_
      --> ⊢ f n =ᶠ[𝓝 X] fun y => u y - r n
      filter_upwards [(cu.tendsto X).eventually_const_lt hn] with Y hY
      --> Y : V;  hY : r n < u Y  ⊢ f n Y = u Y - r n
      have := hr n; simp only [f]; /-> this : 0 < r n  ⊢ u Y - max (-r n) (min (r n) (u Y)) = u Y - r n -/ grind
  refine tendsto_const_nhds.prodMk_nhds (Tendsto.prodMk_nhds ?_ (tendsto_const_nhds.congr' (ev.mono fun n e => by simp only [pd, e])))
  --> ⊢ Tendsto (fun n => f n X) atTop (𝓝 (u X))
  simpa [f] using (r0.neg.max (r0.min (tendsto_const_nhds (x := u X)))).const_sub (u X)

lemma Lip.induction {C u} (h : Lip C u) (P : (V → ℝ) → Prop) (base : ∀ φ, State φ → P φ)
    (closed : ∀ f u, (∀ n, P (f n)) → Lim f u → P u) : P u := by
  obtain ⟨f, hf, l⟩ := truncate h
  --> f : ℕ → V → ℝ;  hf : ∀ (n : ℕ), Lip C (f n) ∧ tsupport (f n) ⊆ Pyr;  l : Lim f u
  refine closed f u (fun n => ?_) l
  --> n : ℕ  ⊢ P (f n)
  obtain ⟨g, hg, l⟩ := mollify (hf n).1 (hf n).2
  --> g : ℕ → V → ℝ;  hg : ∀ (n : ℕ), State (g n);  l : Lim g (f n)
  exact closed g _ (fun k => base _ (hg k)) l

lemma Lim.B_self {f u} (h : Lim f u) (w ρ) : Tendsto (fun n => B w ρ (f n) (f n)) atTop (𝓝 (B w ρ u u)) :=
  h.integral (fun J => ∑ k, w k * J.2.2 k * J.2.2 k - ρ * J.2.1 * J.2.1) (by fun_prop)

lemma State.zero {φ} (h : State φ) (X) (hX : X ∉ Pyr) : φ X = 0 := image_eq_zero_of_notMem_tsupport fun m => hX (h.2.2 m)
lemma State.smooth {φ} (h : State φ) : ContDiff ℝ 1 φ := h.1.of_le (by simp)
lemma State.adm {φ} (h : State φ) : Adm φ := ⟨h.smooth, fun X e => h.zero X fun ⟨a, b, _⟩ => by grind⟩

lemma Gap.lip {w ρ} (g : Gap w ρ) {φ} (hφ : Adm φ) (neg : B w ρ φ φ < 0) {C u} (h : Lip C u) :
    B w ρ φ φ * B w ρ u u ≤ B w ρ φ u ^ 2 := by
  refine h.induction (fun u => B w ρ φ φ * B w ρ u u ≤ B w ρ φ u ^ 2) (fun χ hχ => g φ χ hφ hχ.adm neg) fun f u p l => ?_
  --> h : Lip C u✝;  f : ℕ → V → ℝ;  p : ∀ (n : ℕ), B w ρ φ φ * B w ρ (f n) (f n) ≤ B w ρ φ (f n) ^ 2
  --> l : Lim f u
  have := hφ.1.continuous; have := continuous_pd hφ.1
  --> this✝ : Continuous φ;  this : ∀ (k : Fin 3), Continuous (pd φ k)
  exact le_of_tendsto_of_tendsto' ((l.B_self w ρ).const_mul _)
    ((l.integral (fun J => ∑ k, w k * pd φ k J.1 * J.2.2 k - ρ * φ J.1 * J.2.1) (by fun_prop)).pow 2) p

/-! ## The eight symmetries of the pyramid -/

def sgn (b : Bool) : ℝ := if b then 1 else -1
abbrev D4 := Bool × Bool × Bool
def sym (g : D4) : V ≃L[ℝ] V := LinearEquiv.toContinuousLinearEquiv
  { toFun := fun X => ![X 0, sgn g.1 * X (if g.2.2 then 1 else 2), sgn g.2.1 * X (if g.2.2 then 2 else 1)]
    invFun := fun X => ![X 0, if g.2.2 then sgn g.1 * X 1 else sgn g.2.1 * X 2, if g.2.2 then sgn g.2.1 * X 2 else sgn g.1 * X 1]
    map_add' := by intros; /-> x✝ y✝ : V  ⊢ ![(x✝ + y✝) 0, sgn g.1 * (x✝ + y✝) (if g.2.2 = true then 1 else 2), sgn g.2.1 * (x✝ + y✝) (if g.2.2 = true then 2 else 1)] = ![x✝ 0, sgn g.1 * x✝ (if g.2.2 = true then 1 else 2), sgn g.2.1 * x✝ (if g.2.2 = true then 2 else 1)] + ![y✝ 0, sgn g.1 * y✝ (if g.2.2 = true then 1 else 2), sgn g.2.1 * y✝ (if g.2.2 = true then 2 else 1)] -/ simp [mul_add]
    map_smul' := by intros; /-> m✝ : ℝ;  x✝ : V  ⊢ ![(m✝ • x✝) 0, sgn g.1 * (m✝ • x✝) (if g.2.2 = true then 1 else 2), sgn g.2.1 * (m✝ • x✝) (if g.2.2 = true then 2 else 1)] = (RingHom.id ℝ) m✝ • ![x✝ 0, sgn g.1 * x✝ (if g.2.2 = true then 1 else 2), sgn g.2.1 * x✝ (if g.2.2 = true then 2 else 1)] -/ simp [mul_left_comm]
    left_inv := by intro X; ext i; /-> X : V;  i : Fin (Nat.succ 2)  ⊢ (fun X => ![X 0, if g.2.2 = true then sgn g.1 * X 1 else sgn g.2.1 * X 2, if g.2.2 = true then sgn g.2.1 * X 2 else sgn g.1 * X 1]) ((fun X => ![X 0, sgn g.1 * X (if g.2.2 = true then 1 else 2), sgn g.2.1 * X (if g.2.2 = true then 2 else 1)]) X) i = X i -/ rcases g with ⟨_ | _, _ | _, _ | _⟩ <;> fin_cases i <;> simp [sgn]
    right_inv := by intro X; ext i; rcases g with ⟨_ | _, _ | _, _ | _⟩ <;> fin_cases i <;> simp [sgn] }
lemma sym_apply (g X) : sym g X = ![X 0, sgn g.1 * X (if g.2.2 then 1 else 2), sgn g.2.1 * X (if g.2.2 then 2 else 1)] := rfl
lemma sym_symm (g X) : (sym g).symm X =
  ![X 0, if g.2.2 then sgn g.1 * X 1 else sgn g.2.1 * X 2, if g.2.2 then sgn g.2.1 * X 2 else sgn g.1 * X 1] := rfl
lemma sym_mem (g X) : sym g X ∈ Pyr ↔ X ∈ Pyr := by
  rcases g with ⟨_ | _, _ | _, _ | _⟩ <;> simp [Pyr, sym_apply, sgn] <;> tauto
lemma sym_aff (g) : Aff (sym g) 1 := by
  refine ⟨LinearMap.toMatrix' (sym g).toLinearMap, 0, ?_, by simp⟩
  --> ⊢ |(LinearMap.toMatrix' ↑↑(sym g)).det| = 1
  rcases g with ⟨_ | _, _ | _, _ | _⟩ <;> rw [Matrix.det_fin_three] <;> simp [sym_apply, sgn]

lemma dens_sym {w : V} (hw : w 1 = w 2) (ρ g) (u : V → ℝ) (X) : dens w ρ (u ∘ sym g) (u ∘ sym g) X = dens w ρ u u (sym g X) := by
  have this (k) : pd (u ∘ sym g) k X = fderiv ℝ u (sym g X) (sym g (Pi.single k 1)) := by rw [pd, (sym g).comp_right_fderiv]; /-> ⊢ (fderiv ℝ u ((sym g) X) ∘SL ↑(sym g)) (Pi.single k 1) = (fderiv ℝ u ((sym g) X)) ((sym g) (Pi.single k 1)) -/ rfl
  simp only [dens, this, fderiv_eq_pd, Fin.sum_univ_three, Function.comp_apply]
  generalize sym g X = Y
  --> Y : V  ⊢ (long)
  rcases g with ⟨_ | _, _ | _, _ | _⟩ <;> simp [sym_apply, sgn, hw] <;> ring

lemma State.sym {φ} (h : State φ) (g) : State (φ ∘ sym g) :=
  ⟨h.1.comp (Dot.sym g).contDiff, h.2.1.comp_homeomorph (Dot.sym g).toHomeomorph,
    fun X hX => (sym_mem g X).1 (h.2.2 (tsupport_comp_subset_preimage φ (Dot.sym g).continuous hX))⟩

lemma State.split {φ} (h : State φ) {w : V} (hw : w 1 = w 2) (ρ) :
    ∫ X, dens w ρ φ φ X = ∑ g, B w ρ (φ ∘ Dot.sym g) (φ ∘ Dot.sym g) := by
  have z (X) (hX : X ∉ tsupport φ) : dens w ρ φ φ X = 0 := by
    simp [dens, pd, fderiv_of_notMem_tsupport ℝ hX, image_eq_zero_of_notMem_tsupport hX]
  rw [tiling Finset.univ (fun g => Dot.sym g) (fun g => (Dot.sym g).symm) one_ne_zero (fun g _ => sym_aff g) (fun g => by fun_prop) (by simp)
    ((continuous_dens h.smooth h.smooth w ρ).integrable_of_hasCompactSupport (.intro h.2.1 z))]
  --> ⊢ 1 * ∑ e, ∫ (Y : V) in K, dens w ρ φ φ ((Dot.sym e) Y) = ∑ g, B w ρ (φ ∘ ⇑(Dot.sym g)) (φ ∘ ⇑(Dot.sym g))
  · simp only [B, dens_sym hw, one_mul]
  --> ⊢ ∀ᵐ (X : V), dens w ρ φ φ X ≠ 0 → ∑ e, chi ((Dot.sym e).symm X 0) ((Dot.sym e).symm X 1) ((Dot.sym e).symm X 2) = 1
  filter_upwards [ae_off_plane 0 1 0 0 (by simp), ae_off_plane 0 0 1 0 (by simp), ae_off_plane 0 1 1 0 (by simp),
    ae_off_plane 0 1 (-1) 0 (by simp)] with X a b c d n
  --> X : V;  a : 0 * X 0 + 1 * X 1 + 0 * X 2 ≠ 0;  b : 0 * X 0 + 0 * X 1 + 1 * X 2 ≠ 0
  --> c : 0 * X 0 + 1 * X 1 + 1 * X 2 ≠ 0;  d : 0 * X 0 + 1 * X 1 + -1 * X 2 ≠ 0;  n : dens w ρ φ φ X ≠ 0
  obtain ⟨p, q, r⟩ := h.2.2 (by_contra (mt (z X) n))
  --> p : X 0 < 1;  q : |X 1| < X 0;  r : |X 2| < X 0
  have s1 (x y z : ℝ) : chi x y z + chi x (-y) z = chi x |y| z := by unfold chi; /-> ⊢ ((if 0 < z ∧ z < y ∧ y < x ∧ x < 1 then 1 else 0) + if 0 < z ∧ z < -y ∧ -y < x ∧ x < 1 then 1 else 0) = if 0 < z ∧ z < |y| ∧ |y| < x ∧ x < 1 then 1 else 0 -/ grind
  have s2 (x y z : ℝ) : chi x y z + chi x y (-z) = chi x y |z| := by unfold chi; /-> ⊢ ((if 0 < z ∧ z < y ∧ y < x ∧ x < 1 then 1 else 0) + if 0 < -z ∧ -z < y ∧ y < x ∧ x < 1 then 1 else 0) = if 0 < |z| ∧ |z| < y ∧ y < x ∧ x < 1 then 1 else 0 -/ grind
  have : chi (X 0) |X 1| |X 2| + chi (X 0) |X 2| |X 1| = 1 := by clear s1 s2 z; unfold chi; /-> ⊢ ((if 0 < |X 2| ∧ |X 2| < |X 1| ∧ |X 1| < X 0 ∧ X 0 < 1 then 1 else 0) + if 0 < |X 1| ∧ |X 1| < |X 2| ∧ |X 2| < X 0 ∧ X 0 < 1 then 1 else 0) = 1 -/ grind
  simp only [← s1, ← s2] at this
  --> this : chi (X 0) (X 1) (X 2) + chi (X 0) (X 1) (-X 2) + (chi (X 0) (-X 1) (X 2) + chi (X 0) (-X 1) (-X 2)) + (chi (X 0) (X 2) (X 1) + chi (X 0) (X 2) (-X 1) + (chi (X 0) (-X 2) (X 1) + chi (X 0) (-X 2) (-X 1))) = 1
  simp [Fintype.sum_prod_type, sym_symm, sgn]; /-> ⊢ chi (X 0) (X 1) (X 2) + chi (X 0) (X 2) (X 1) + (chi (X 0) (X 1) (-X 2) + chi (X 0) (-X 2) (X 1)) + (chi (X 0) (-X 1) (X 2) + chi (X 0) (X 2) (-X 1) + (chi (X 0) (-X 1) (-X 2) + chi (X 0) (-X 2) (-X 1))) = 1 -/ linarith

lemma Lim.sym {f u} (h : Lim f u) (g) : Lim (fun n => f n ∘ sym g) (u ∘ sym g) := by
  obtain ⟨⟨C, h⟩, l⟩ := h
  --> l : ∀ᵐ (X : V), Tendsto (fun n => jet (f n) X) atTop (𝓝 (jet u X));  C : ℝ≥0
  --> h : ∀ (n : ℕ), Lip C (f n)
  refine ⟨⟨_, fun n => ⟨(h n).1.comp (Dot.sym g).lipschitz, fun X hX => (h n).2 _ (mt (sym_mem g X).1 hX)⟩⟩, ?_⟩
  --> ⊢ ∀ᵐ (X : V), Tendsto (fun n => jet ((fun n => f n ∘ ⇑(Dot.sym g)) n) X) atTop (𝓝 (jet (u ∘ ⇑(Dot.sym g)) X))
  have q := (Measure.LinearMap.quasiMeasurePreserving volume (Dot.sym g).toLinearMap (Dot.sym g).toLinearEquiv.isUnit_det'.ne_zero).ae l
  --> q : ∀ᵐ (x : V), Tendsto (fun n => jet (f n) (↑↑(Dot.sym g) x)) atTop (𝓝 (jet u (↑↑(Dot.sym g) x)))
  filter_upwards [q] with X t
  --> X : V;  t : Tendsto (fun n => jet (f n) (↑↑(Dot.sym g) X)) atTop (𝓝 (jet u (↑↑(Dot.sym g) X)))
  --> ⊢ Tendsto (fun n => jet (f n ∘ ⇑(Dot.sym g)) X) atTop (𝓝 (jet (u ∘ ⇑(Dot.sym g)) X))
  let Φ (J : Jet) : Jet := (X, J.2.1, fun k => ∑ c, Dot.sym g (Pi.single k 1) c * J.2.2 c)
  have e (u : V → ℝ) : jet (u ∘ Dot.sym g) X = Φ (jet u (Dot.sym g X)) := by
    simp only [jet, Φ, Fin.sum_univ_three, ← fderiv_eq_pd]; /-> ⊢ (X, (u ∘ ⇑(Dot.sym g)) X, fun k => pd (u ∘ ⇑(Dot.sym g)) k X) = (X, u ((Dot.sym g) X), fun k => (fderiv ℝ u ((Dot.sym g) X)) ((Dot.sym g) (Pi.single k 1))) -/ simp [pd, (Dot.sym g).comp_right_fderiv]
  simp only [e]; /-> ⊢ Tendsto (fun n => Φ (jet (f n) ((Dot.sym g) X))) atTop (𝓝 (Φ (jet u ((Dot.sym g) X)))) -/ exact ((by fun_prop : Continuous Φ).tendsto _).comp t

/-- The claim, in the new coordinates. -/
def ClaimV (w : V) (b : ℝ) : Prop := ∀ φ, State φ → 0 ≤ ∫ X, dens w b φ φ X

lemma claimV_of {w : V} (hw : w 1 = w 2) {b} (h : ∀ φ, Adm φ → 0 ≤ B w b φ φ) : ClaimV w b := fun φ s => by
  --> ⊢ 0 ≤ ∫ (X : V), dens w b φ φ X
  rw [s.split hw]; /-> ⊢ 0 ≤ ∑ g, B w b (φ ∘ ⇑(sym g)) (φ ∘ ⇑(sym g)) -/ exact Finset.sum_nonneg fun g _ => h _ (s.sym g).adm

lemma ClaimV.lip {w : V} {b} (c : ClaimV w b) (hw : w 1 = w 2) {C u} (h : Lip C u) (hs : ∀ g, u ∘ sym g = u) : 0 ≤ B w b u u := by
  have := h.induction (fun u => 0 ≤ ∑ g, B w b (u ∘ sym g) (u ∘ sym g)) (fun φ s => s.split hw b ▸ c φ s)
    fun f u p l => ge_of_tendsto' (tendsto_finsetSum _ fun g _ => (l.sym g).B_self w b) p
  --> this : 0 ≤ ∑ g, B w b (u ∘ ⇑(sym g)) (u ∘ ⇑(sym g))
  simpa [hs] using this

def coords (h : ℝ) (h0 : 0 < h) : Space ≃ₜ V where
  toFun x := ![1 - x 2 / h, 2 * x 0, 2 * x 1]
  invFun X := WithLp.toLp 2 ![X 1 / 2, X 2 / 2, h * (1 - X 0)]
  left_inv x := by ext i; fin_cases i <;> simp; /-> ⊢ h * (x.ofLp 2 / h) = x.ofLp 2 -/ field_simp
  right_inv X := by ext i; /-> i : Fin (Nat.succ 2)  ⊢ (fun x => ![1 - x.ofLp 2 / h, 2 * x.ofLp 0, 2 * x.ofLp 1]) ((fun X => !₂[X 1 / 2, X 2 / 2, h * (1 - X 0)]) X) i = X i -/ fin_cases i <;> simp [h0.ne'] <;> ring
  continuous_toFun := by fun_prop
  continuous_invFun := by fun_prop

lemma claim_iff (h0 : 0 < height) {w : V} (hw : w 0 = 1 / height ^ 2 ∧ w 1 = 4 ∧ w 2 = 4) (b : ℝ) : Claim b ↔ ClaimV w b := by
  set T := coords height h0
  have T1 (x) : T x = ![1 - x 2 / height, 2 * x 0, 2 * x 1] := rfl
  have T2 (X) : T.symm X = WithLp.toLp 2 ![X 1 / 2, X 2 / 2, height * (1 - X 0)] := rfl
  have s1 : ContDiff ℝ (⊤ : ℕ∞) T := by
    rw [funext T1, contDiff_pi]; intro i; /-> i : Fin (Nat.succ 0).succ.succ  ⊢ ContDiff ℝ ↑⊤ fun x => ![1 - x.ofLp 2 / height, 2 * x.ofLp 0, 2 * x.ofLp 1] i -/ fin_cases i <;> simp <;> fun_prop
  have s2 : ContDiff ℝ (⊤ : ℕ∞) T.symm := by
    rw [funext T2, contDiff_euclidean]; intro i; /-> i : Fin (Nat.succ 0).succ.succ  ⊢ ContDiff ℝ ↑⊤ fun x => !₂[x 1 / 2, x 2 / 2, height * (1 - x 0)].ofLp i -/ fin_cases i <;> simp <;> fun_prop
  have mem (X) : T.symm X ∈ pyramid ↔ X ∈ Pyr := by
    simp [T2, pyramid, Pyr, h0, abs_div]; /-> ⊢ X 0 < 1 → (2 * max (|X 1| / 2) (|X 2| / 2) < X 0 ↔ |X 1| < X 0 ∧ |X 2| < X 0) -/ grind
  have st (φ : V → ℝ) : IsState pyramid (φ ∘ T) ↔ State φ := by
    constructor
    --> ⊢ IsState pyramid (φ ∘ ⇑T) → State φ
    · intro ⟨a, b, c⟩
      --> a : ContDiff ℝ (↑⊤) (φ ∘ ⇑T);  b : HasCompactSupport (φ ∘ ⇑T);  c : tsupport (φ ∘ ⇑T) ⊆ pyramid
      rw [show φ = (φ ∘ T) ∘ T.symm by ext; /-> ⊢ φ x✝ = ((φ ∘ ⇑T) ∘ ⇑T.symm) x✝ -/ simp]
      --> ⊢ State ((φ ∘ ⇑T) ∘ ⇑T.symm)
      exact ⟨a.comp s2, b.comp_homeomorph _, fun X hX => (mem X).1 (c (tsupport_comp_subset_preimage _ T.symm.continuous hX))⟩
    --> ⊢ State φ → IsState pyramid (φ ∘ ⇑T)
    · intro ⟨a, b, c⟩
      --> a : ContDiff ℝ (↑⊤) φ;  b : HasCompactSupport φ;  c : tsupport φ ⊆ Pyr
      exact ⟨a.comp s1, b.comp_homeomorph _, fun x hx => by
        --> x : Space;  hx : x ∈ tsupport (φ ∘ ⇑T)  ⊢ x ∈ pyramid
        simpa using (mem _).2 (c (tsupport_comp_subset_preimage _ T.continuous hx))⟩
  have key (φ) (s : State φ) : b * ∫ x, (φ ∘ T) x ^ 2 ≤ ∫ x, gradSq (φ ∘ T) x ↔ 0 ≤ ∫ X, dens w b φ φ X := by
    obtain ⟨a, c, -⟩ := (st φ).2 s
    --> a : ContDiff ℝ (↑⊤) (φ ∘ ⇑T);  c : HasCompactSupport (φ ∘ ⇑T)
    have c1 := a.continuous; have c2 := a.continuous_fderiv (by simp)
    --> c1 : Continuous (φ ∘ ⇑T);  c2 : Continuous (fderiv ℝ (φ ∘ ⇑T))
    have i1 : Integrable fun x => (φ ∘ T) x ^ 2 := (c1.pow 2).integrable_of_hasCompactSupport
      (.intro c fun x hx => by rw [Pi.pow_apply, image_eq_zero_of_notMem_tsupport hx]; /-> x : Space;  hx : x ∉ tsupport (φ ∘ ⇑T)  ⊢ 0 ^ 2 = 0 -/ simp)
    have i2 : Integrable (gradSq (φ ∘ T)) := Continuous.integrable_of_hasCompactSupport
      (continuous_finsetSum _ fun k _ => (c2.clm_apply continuous_const).pow 2)
      (.intro c fun x hx => by simp [gradSq, fderiv_of_notMem_tsupport ℝ hx])
    have d (x v : Space) : fderiv ℝ (φ ∘ T) x v = fderiv ℝ φ (T x) ![-v 2 / height, 2 * v 0, 2 * v 1] := by
      rw [← (a.differentiable (by simp) x).lineDeriv_eq_fderiv, ← (s.1.differentiable (by simp) _).lineDeriv_eq_fderiv]
      --> ⊢ lineDeriv ℝ (φ ∘ ⇑T) x v = lineDeriv ℝ φ (T x) ![-v.ofLp 2 / height, 2 * v.ofLp 0, 2 * v.ofLp 1]
      unfold lineDeriv; congr 1; ext y; refine congrArg φ ?_
      --> y : ℝ  ⊢ T (x + y • v) = T x + y • ![-v.ofLp 2 / height, 2 * v.ofLp 0, 2 * v.ofLp 1]
      ext i; /-> i : Fin 3  ⊢ T (x + y • v) i = (T x + y • ![-v.ofLp 2 / height, 2 * v.ofLp 0, 2 * v.ofLp 1]) i -/ fin_cases i <;> simp [T1] <;> ring
    have e (x) : gradSq (φ ∘ T) x - b * (φ ∘ T) x ^ 2 = dens w b φ φ (T x) := by
      simp only [gradSq, d, fderiv_eq_pd]; simp [dens, Fin.sum_univ_three, hw]; /-> ⊢ (2 * pd φ 1 (T x)) ^ 2 + (2 * pd φ 2 (T x)) ^ 2 + (-1 / height * pd φ 0 (T x)) ^ 2 - b * φ (T x) ^ 2 = (height ^ 2)⁻¹ * pd φ 0 (T x) * pd φ 0 (T x) + 4 * pd φ 1 (T x) * pd φ 1 (T x) + 4 * pd φ 2 (T x) * pd φ 2 (T x) - b * φ (T x) * φ (T x) -/ ring
    rw [← sub_nonneg, ← integral_const_mul, ← integral_sub i2 (i1.const_mul b)]
    --> ⊢ 0 ≤ ∫ (a : Space), gradSq (φ ∘ ⇑T) a - b * (φ ∘ ⇑T) a ^ 2 ↔ 0 ≤ ∫ (X : V), dens w b φ φ X
    simp only [e]
    --> ⊢ 0 ≤ ∫ (a : Space), dens w b φ φ (T a) ↔ 0 ≤ ∫ (X : V), dens w b φ φ X
    have af : Aff (fun x => T (WithLp.toLp 2 x)) (4 / height) := by
      refine ⟨!![0, 0, -height⁻¹; 2, 0, 0; 0, 2, 0], ![1, 0, 0], ?_, fun Y => ?_⟩
      --> ⊢ |!![0, 0, -height⁻¹; 2, 0, 0; 0, 2, 0].det| = 4 / height
      · simp [Matrix.det_fin_three, abs_of_pos h0]; /-> ⊢ height⁻¹ * 2 * 2 = 4 / height -/ ring
      --> Y : V
      --> ⊢ (fun x => T (WithLp.toLp 2 x)) Y = ![1, 0, 0] + !![0, 0, -height⁻¹; 2, 0, 0; 0, 2, 0].mulVec Y
      · ext i; fin_cases i <;> simp [T1, dotProduct, Fin.sum_univ_three]; /-> ⊢ 1 - Y 2 / height = 1 + -(height⁻¹ * Y 2) -/ ring
    rw [← (PiLp.volume_preserving_toLp (Fin 3)).integral_comp (MeasurableEquiv.toLp 2 _).measurableEmbedding,
      af.integral (by positivity) (dens w b φ φ), mul_nonneg_iff_of_pos_left (by positivity)]
  refine ⟨fun c φ s => (key φ s).1 (c _ ((st φ).2 s)), fun c ψ s => ?_⟩
  --> c : ClaimV w b;  ψ : Space → ℝ;  s : IsState pyramid ψ
  --> ⊢ b * ∫ (x : Space), ψ x ^ 2 ≤ ∫ (x : Space), gradSq ψ x
  rw [show ψ = (ψ ∘ T.symm) ∘ T by ext; simp] at s ⊢
  --> s : IsState pyramid ((ψ ∘ ⇑T.symm) ∘ ⇑T)
  --> ⊢ b * ∫ (x : Space), ((ψ ∘ ⇑T.symm) ∘ ⇑T) x ^ 2 ≤ ∫ (x : Space), gradSq ((ψ ∘ ⇑T.symm) ∘ ⇑T) x
  exact (key _ ((st _).1 s)).2 (c _ ((st _).1 s))

end Dot
end

/-! ## What the Crouzeix-Raviart certificate in numerics.py shows -/
namespace Dot
open Finset

lemma height_pos : 0 < height := by unfold height; norm_num
lemma hgt_eq : Numerics.hgt = height := by unfold height Numerics.hgt; /-> ⊢ 1 / 2 = 0.5 -/ norm_num
lemma weight_pos (k) : 0 < Numerics.weight k := by
  have := height_pos; simp only [Numerics.weight, hgt_eq]; /-> this : 0 < height  ⊢ 0 < if k = 0 then 1 / height ^ 2 else 4 -/ split_ifs <;> positivity
lemma claim_weights (b) : Claim b ↔ ClaimV (Numerics.weight ·) b := claim_iff height_pos (by simp [Numerics.weight, hgt_eq]) b

lemma skip_zeros (a b : ℕ) (p q : ℕ → ℕ) (x y z : ℕ → ℝ) :
    (if (∑ u ∈ range b, ∑ t ∈ range a, if p t = q u then 1 else 0) = 0 then 0 else ∑ u ∈ range b, x u *
      if (∑ t ∈ range a, if p t = q u then 1 else 0) = 0 then 0 else y u * ∑ t ∈ range a, if p t = q u then z t else 0) =
    ∑ u ∈ range b, x u * (y u * ∑ t ∈ range a, if p t = q u then z t else 0) := by
  have this (u) (h : (∑ t ∈ range a, if p t = q u then 1 else 0) = 0) : (∑ t ∈ range a, if p t = q u then z t else 0) = 0 :=
    sum_eq_zero fun t ht => if_neg (by simpa using sum_eq_zero_iff.1 h t ht)
  split_ifs with h
  --> h : (∑ u ∈ range b, ∑ t ∈ range a, if p t = q u then 1 else 0) = 0
  --> ⊢ 0 = ∑ u ∈ range b, x u * (y u * ∑ t ∈ range a, if p t = q u then z t else 0)
  · exact (sum_eq_zero fun u hu => by simp [this u (sum_eq_zero_iff.1 h u hu)]).symm
  --> h : ¬(∑ u ∈ range b, ∑ t ∈ range a, if p t = q u then 1 else 0) = 0  ⊢ (∑ u ∈ range b, …) = …
  · exact sum_congr rfl fun u _ => congrArg _ (ite_eq_right_iff.2 fun h => by simp [this u h])

theorem crouzeix_raviart (F : Facts) :
    (Numerics.faces ≤ Numerics.negative → Claim Numerics.rho) ∧ Gap (Numerics.weight ·) Numerics.rho := by
  obtain ⟨⟨N0, Λ0, μ0, hρ⟩, hμ, faces, inv1, inv2, cols, pivots, errors, -⟩ := F
  --> N0 : 0 < Numerics.cells;  Λ0 : 0 < Numerics.Lam;  μ0 : 0 < Numerics.mu
  --> hρ : Numerics.rho * (Numerics.Lam + Numerics.mu) ≤ Numerics.Lam * Numerics.mu
  --> hμ : ∀ c < 3, 0.22 * Numerics.mu ≤ ↑Numerics.cells ^ 2 * Numerics.weight c
  --> inv1 : ∀ i < Numerics.faces, ∀ t < Numerics.count i, Numerics.elem i t < 6 * Numerics.cells ^ 3 ∧ Numerics.side i t < 4 ∧ Numerics.dof (Numerics.elem i t) (Numerics.side i t) = i ∧ Numerics.place (Numerics.elem i t) (Numerics.side i t) = t
  --> inv2 : ∀ e < 6 * Numerics.cells ^ 3, ∀ f < 4, Numerics.faces ≤ Numerics.dof e f ∨ Numerics.place e f < Numerics.count (Numerics.dof e f) ∧ Numerics.elem (Numerics.dof e f) (Numerics.place e f) = e ∧ Numerics.side (Numerics.dof e f) (Numerics.place e f) = f
  --> cols : ∀ i < Numerics.faces, ∀ t < Numerics.rowLen i, Numerics.column (Numerics.rowStart i + t) < Numerics.faces
  --> pivots : ∀ r < Numerics.faces, r = Numerics.negative ∨ 0 < Numerics.pivot r
  --> errors : ∀ i < Numerics.faces, Numerics.rowError i ≤ Numerics.slack
  obtain ⟨ℓ, zero, h⟩ := inertia (fun i j => ∑ t ∈ range (Numerics.count i), ∑ q ∈ range 4,
      if Numerics.dof (Numerics.elem i t) q = j then Numerics.element (Numerics.elem i t) (Numerics.side i t) q else 0)
    Numerics.rowLen (fun i t => Numerics.column (Numerics.rowStart i + t)) (fun i t => Numerics.entry (Numerics.rowStart i + t))
    Numerics.pivot cols pivots fun i hi => le_of_eq_of_le (by simp only [Numerics.rowError, skip_zeros]) (errors i hi)
  --> ℓ : ℕ → ℝ;  zero : Numerics.faces ≤ Numerics.negative → ∀ i < Numerics.faces, ℓ i = 0
  --> h : ∀ (x : ℕ → ℝ), ∑ i ∈ range Numerics.faces, x i * ℓ i = 0 → 0 ≤ ∑ i ∈ range Numerics.faces, ∑ j ∈ range Numerics.faces, x i * x j * ∑ t ∈ range (Numerics.count i), ∑ q ∈ range 4, if Numerics.dof (Numerics.elem i t) q = j then Numerics.element (Numerics.elem i t) (Numerics.side i t) q else 0
  refine (gap_of_mesh N0 Λ0 μ0 hμ hρ Numerics.dof Numerics.corner faces ℓ fun x hx o => (h x o).trans_eq ?_).imp_left
    fun p big => (claim_weights _).2 (claimV_of rfl (p (zero big)))
  --> x : ℕ → ℝ;  hx : ∀ (i : ℕ), Numerics.faces ≤ i → x i = 0
  --> o : ∑ i ∈ range Numerics.faces, x i * ℓ i = 0
  --> ⊢ (∑ i ∈ range Numerics.faces, ∑ j ∈ range Numerics.faces, x i * x j * ∑ t ∈ range (Numerics.count i), ∑ q ∈ range 4, if Numerics.dof (Numerics.elem i t) q = j then Numerics.element (Numerics.elem i t) (Numerics.side i t) q else 0) = ∑ e ∈ range (6 * Numerics.cells ^ 3), crForm (elemW Numerics.cells Numerics.weight e) Numerics.Lam fun f => x (Numerics.dof e f)
  rw [assemble _ _ _ _ _ _ inv1 inv2 x hx]
  --> ⊢ ∑ e ∈ range (6 * Numerics.cells ^ 3), ∑ p ∈ range 4, ∑ q ∈ range 4, x (Numerics.dof e p) * x (Numerics.dof e q) * Numerics.element e p q = …
  refine sum_congr rfl fun e _ => ?_
  --> e : ℕ;  x✝ : e ∈ range (6 * Numerics.cells ^ 3)
  --> ⊢ ∑ p ∈ range 4, ∑ q ∈ range 4, x (Numerics.dof e p) * x (Numerics.dof e q) * Numerics.element e p q = crForm (elemW Numerics.cells Numerics.weight e) Numerics.Lam fun f => x (Numerics.dof e f)
  simp [sum_range_succ, Numerics.element, Numerics.step, crForm, elemW, show Numerics.axis = axis from rfl]; ring

lemma claim_mono {a b : ℝ} (h : a ≤ b) (c : Claim b) : Claim a :=
  fun ψ s => (mul_le_mul_of_nonneg_right h (by positivity)).trans (c ψ s)

end Dot

/-! ## Two patches, one at the apex and one at the corner of the base, and the function that they define -/
noncomputable section
namespace Dot
open Set Filter Topology

def patch (t : ℕ) (Y : V) : V :=
  ![t + ((1 - 2 * t) * Y 0 + Y 1) / 2, t + ((1 - 2 * t) * Y 0 + Y 1) / 2 - Y 2, t + ((1 - 2 * t) * Y 0 - Y 1) / 2]
def chart (t : ℕ) (X : V) : V := ![(1 - 2 * t) * (X 0 + X 2 - 2 * t), X 0 - X 2, X 0 - X 1]
def Kc : Set V := {X | 0 ≤ X 2 ∧ X 2 ≤ X 1 ∧ X 1 ≤ X 0 ∧ X 0 ≤ 1}

lemma chart_patch {t} (h : t < 2) (Y) : chart t (patch t Y) = Y := by
  ext i; /-> i : Fin 3  ⊢ chart t (patch t Y) i = Y i -/ interval_cases t <;> fin_cases i <;> simp [chart, patch] <;> ring
lemma patch_chart {t} (h : t < 2) (Y) : patch t (chart t Y) = Y := by
  ext i; /-> i : Fin 3  ⊢ patch t (chart t Y) i = Y i -/ interval_cases t <;> fin_cases i <;> simp [chart, patch] <;> ring
lemma smooth_patch (t) : ContDiff ℝ 1 (patch t) := by rw [contDiff_pi]; intro i; /-> i : Fin 3  ⊢ ContDiff ℝ 1 fun x => patch t x i -/ fin_cases i <;> simp [patch] <;> fun_prop
lemma smooth_chart (t) : ContDiff ℝ 1 (chart t) := by rw [contDiff_pi]; intro i; /-> i : Fin 3  ⊢ ContDiff ℝ 1 fun x => chart t x i -/ fin_cases i <;> simp [chart] <;> fun_prop
@[fun_prop] lemma continuous_patch (t) : Continuous (patch t) := (smooth_patch t).continuous

lemma integral_patches {F : V → ℝ} (hF : IntegrableOn F K) :
    ∫ X in K, F X = 1 / 2 * ∑ t ∈ Finset.range 2, ∫ x in cube, x 0 ^ 2 * x 1 * F (patch t (duffy (x 0) (x 1) (x 2))) := by
  rw [tiling_on (Finset.range 2) patch chart (d := 1 / 2) (by simp) _ (fun t => (smooth_chart t).continuous)
    (fun t h => chart_patch (Finset.mem_range.1 h)) meas_K hF]
  --> ⊢ 1 / 2 * ∑ e ∈ Finset.range 2, ∫ (Y : V) in K, F (patch e Y) = …
  · simp only [integral_K, I3]
  --> ⊢ ∀ e ∈ Finset.range 2, ∀ Y ∈ K, patch e Y ∈ K
  · rintro t ht Y ⟨a, b, c, d⟩
    --> t : ℕ;  ht : t ∈ Finset.range 2;  Y : V;  a : 0 < Y 2;  b : Y 2 < Y 1;  c : Y 1 < Y 0;  d : Y 0 < 1
    --> ⊢ patch t Y ∈ K
    rw [Finset.mem_range] at ht
    --> ht : t < 2
    interval_cases t <;> refine ⟨?_, ?_, ?_, ?_⟩ <;> simp [patch] <;> linarith
  --> ⊢ ∀ᵐ (X : V), X ∈ K → ∑ e ∈ Finset.range 2, chi (chart e X 0) (chart e X 1) (chart e X 2) = 1
  · filter_upwards [ae_off_plane 1 0 1 1 (by simp)] with X h ⟨a, b, c, d⟩
    --> X : V;  h : 1 * X 0 + 0 * X 1 + 1 * X 2 ≠ 1;  a : 0 < X 2;  b : X 2 < X 1;  c : X 1 < X 0
    --> d : X 0 < 1
    simp only [Finset.sum_range_succ, Finset.sum_range_zero, chart, Matrix.cons_val, chi]; push_cast; /-> ⊢ ((0 + if 0 < X 0 - X 1 ∧ X 0 - X 1 < X 0 - X 2 ∧ X 0 - X 2 < (1 - 2 * 0) * (X 0 + X 2 - 2 * 0) ∧ (1 - 2 * 0) * (X 0 + X 2 - 2 * 0) < 1 then 1 else 0) + if 0 < X 0 - X 1 ∧ X 0 - X 1 < X 0 - X 2 ∧ X 0 - X 2 < (1 - 2 * 1) * (X 0 + X 2 - 2 * 1) ∧ (1 - 2 * 1) * (X 0 + X 2 - 2 * 1) < 1 then 1 else 0) = 1 -/ grind
  --> ⊢ ∀ e ∈ Finset.range 2, Aff (patch e) (1 / 2)
  · intro t ht
    --> t : ℕ;  ht : t ∈ Finset.range 2  ⊢ Aff (patch t) (1 / 2)
    rw [Finset.mem_range] at ht
    --> ht : t < 2
    refine ⟨!![1 / 2 - t, 1 / 2, 0; 1 / 2 - t, 1 / 2, -1; 1 / 2 - t, -1 / 2, 0], fun _ => t, ?_, fun Y => ?_⟩
    --> ⊢ |!![1 / 2 - ↑t, 1 / 2, 0; 1 / 2 - ↑t, 1 / 2, -1; 1 / 2 - ↑t, -1 / 2, 0].det| = 1 / 2
    · interval_cases t <;> simp [Matrix.det_fin_three] <;> norm_num
    --> Y : V
    --> ⊢ patch t Y = (fun x => ↑t) + !![1 / 2 - ↑t, 1 / 2, 0; 1 / 2 - ↑t, 1 / 2, -1; 1 / 2 - ↑t, -1 / 2, 0].mulVec Y
    · ext i; /-> i : Fin 3  ⊢ patch t Y i = ((fun x => ↑t) + …) i -/ fin_cases i <;> simp [patch, dotProduct, Fin.sum_univ_three, Matrix.vecHead, Matrix.vecTail] <;> ring

lemma pd_patch {φ : V → ℝ} {t Y} (h : DifferentiableAt ℝ φ (patch t Y)) :
    pd (fun Y => φ (patch t Y)) 0 Y = (1 - 2 * t) * (pd φ 0 (patch t Y) + pd φ 1 (patch t Y) + pd φ 2 (patch t Y)) / 2 ∧
    pd (fun Y => φ (patch t Y)) 1 Y = (pd φ 0 (patch t Y) + pd φ 1 (patch t Y) - pd φ 2 (patch t Y)) / 2 ∧
    pd (fun Y => φ (patch t Y)) 2 Y = -pd φ 1 (patch t Y) := by
  have this (k) := pd_comp h ((smooth_patch t).differentiable one_ne_zero Y) k (patch t (Pi.single k 1) - patch t 0)
    fun y => by generalize (Pi.single k 1 : V) = v; ext i; /-> k : Fin 3;  y : ℝ;  v : Fin 3 → ℝ;  i : Fin 3  ⊢ patch t (Y + y • v) i = (patch t Y + y • (patch t v - patch t 0)) i -/ fin_cases i <;> simp [patch] <;> ring
  --> this : ∀ (k : Fin 3), pd (fun Y => φ (patch t Y)) k Y = (fderiv ℝ φ (patch t Y)) (patch t (Pi.single k 1) - patch t 0)
  simp only [this, fderiv_eq_pd]
  generalize patch t Y = X
  --> X : V  ⊢ (long)
  refine ⟨?_, ?_, ?_⟩ <;> simp [patch] <;> ring

section
open Finset
/-- Lipschitz on the cube, for the distance of the tetrahedron. -/
def DLip (f : ℝ → ℝ → ℝ → ℝ) : Prop := ∃ C : ℝ, ∀ x ∈ Set.Icc (0 : V) 1, ∀ y ∈ Set.Icc (0 : V) 1,
  |f (x 0) (x 1) (x 2) - f (y 0) (y 1) (y 2)| ≤ C * dist (duffy (x 0) (x 1) (x 2)) (duffy (y 0) (y 1) (y 2))

lemma DLip.sum {S : Finset ℕ} {f : ℕ → ℝ → ℝ → ℝ → ℝ} (h : ∀ i ∈ S, DLip (f i)) : DLip fun a s t => ∑ i ∈ S, f i a s t := by
  choose! C h using h
  --> C : ℕ → ℝ
  --> h : ∀ i ∈ S, ∀ x ∈ Set.Icc 0 1, ∀ y ∈ Set.Icc 0 1, |f i (x 0) (x 1) (x 2) - f i (y 0) (y 1) (y 2)| ≤ C i * dist (duffy (x 0) (x 1) (x 2)) (duffy (y 0) (y 1) (y 2))
  refine ⟨∑ i ∈ S, C i, fun x hx y hy => ?_⟩
  --> x : V;  hx : x ∈ Set.Icc 0 1;  y : V;  hy : y ∈ Set.Icc 0 1
  --> ⊢ |(fun a s t => ∑ i ∈ S, f i a s t) (x 0) (x 1) (x 2) - (fun a s t => ∑ i ∈ S, f i a s t) (y 0) (y 1) (y 2)| ≤ (∑ i ∈ S, C i) * dist (duffy (x 0) (x 1) (x 2)) (duffy (y 0) (y 1) (y 2))
  rw [← sum_sub_distrib, sum_mul]
  --> ⊢ |∑ x_1 ∈ S, (f x_1 (x 0) (x 1) (x 2) - f x_1 (y 0) (y 1) (y 2))| ≤ ∑ i ∈ S, C i * …
  exact (abs_sum_le_sum_abs _ _).trans (sum_le_sum fun i hi => h i hi x hx y hy)

lemma DLip.prod (z : ℝ) {f g h : ℝ → ℝ} (hf : ContDiff ℝ 1 f) (hg : ContDiff ℝ 1 g) (hh : ContDiff ℝ 1 h)
    (f0 : f 0 = 0) (g0 : g 0 = 0) : DLip fun a s t => z * (f a * g s * h t) := by
  have lip {f : ℝ → ℝ} (hf : ContDiff ℝ 1 f) : ∃ C : NNReal, ∀ x ∈ Set.Icc 0 1, ∀ y ∈ Set.Icc 0 1, |f x - f y| ≤ C * |x - y| :=
    (hf.locallyLipschitz.locallyLipschitzOn.exists_lipschitzOnWith_of_compact (isCompact_Icc (a := 0) (b := 1))).imp
      fun C h => h.dist_le_mul
  obtain ⟨F, hF⟩ := lip hf; obtain ⟨G, hG⟩ := lip hg; obtain ⟨H, hH⟩ := lip hh
  --> F : NNReal;  hF : ∀ x ∈ Set.Icc 0 1, ∀ y ∈ Set.Icc 0 1, |f x - f y| ≤ ↑F * |x - y|;  G : NNReal
  --> hG : ∀ x ∈ Set.Icc 0 1, ∀ y ∈ Set.Icc 0 1, |g x - g y| ≤ ↑G * |x - y|;  H : NNReal
  --> hH : ∀ x ∈ Set.Icc 0 1, ∀ y ∈ Set.Icc 0 1, |h x - h y| ≤ ↑H * |x - y|
  have bdd {f : ℝ → ℝ} (hf : ContDiff ℝ 1 f) : ∃ C : NNReal, ∀ x ∈ Set.Icc 0 1, |f x| ≤ C := by
    obtain ⟨C, h⟩ := (isCompact_Icc (a := 0) (b := 1)).exists_bound_of_continuousOn hf.continuous.continuousOn
    --> hh : ContDiff ℝ 1 h✝;  hH : ∀ x ∈ Set.Icc 0 1, ∀ y ∈ Set.Icc 0 1, |h✝ x - h✝ y| ≤ ↑H * |x - y|;  C : ℝ
    --> h : ∀ x ∈ Set.Icc 0 1, ‖f x‖ ≤ C
    exact ⟨C.toNNReal, fun x hx => (h x hx).trans C.le_coe_toNNReal⟩
  obtain ⟨G1, g1⟩ := bdd hg; obtain ⟨H1, h1⟩ := bdd hh
  --> G1 : NNReal;  g1 : ∀ x ∈ Set.Icc 0 1, |g x| ≤ ↑G1;  H1 : NNReal;  h1 : ∀ x ∈ Set.Icc 0 1, |h x| ≤ ↑H1
  refine ⟨|z| * (F * G1 * H1 + 2 * F * G * H1 + 2 * F * G * H), fun x hx y hy => ?_⟩
  --> x : V;  hx : x ∈ Set.Icc 0 1;  y : V;  hy : y ∈ Set.Icc 0 1
  --> ⊢ |(fun a s t => z * (f a * g s * h t)) (x 0) (x 1) (x 2) - (fun a s t => z * (f a * g s * h t)) (y 0) (y 1) (y 2)| ≤ |z| * (↑F * ↑G1 * ↑H1 + 2 * ↑F * ↑G * ↑H1 + 2 * ↑F * ↑G * ↑H) * dist (duffy (x 0) (x 1) (x 2)) (duffy (y 0) (y 1) (y 2))
  have X (k) : x k ∈ Set.Icc 0 1 := ⟨hx.1 k, hx.2 k⟩
  have Y (k) : y k ∈ Set.Icc 0 1 := ⟨hy.1 k, hy.2 k⟩
  have X1 (k) : |x k| ≤ 1 := by rw [abs_of_nonneg (X k).1]; /-> ⊢ x k ≤ 1 -/ exact (X k).2
  have D := dist_le_pi_dist (duffy (x 0) (x 1) (x 2)) (duffy (y 0) (y 1) (y 2))
  --> D : ∀ (b : Fin 3), dist (duffy (x 0) (x 1) (x 2) b) (duffy (y 0) (y 1) (y 2) b) ≤ dist (duffy (x 0) (x 1) (x 2)) (duffy (y 0) (y 1) (y 2))
  generalize dist (duffy (x 0) (x 1) (x 2)) (duffy (y 0) (y 1) (y 2)) = δ at D
  --> δ : ℝ;  D : ∀ (b : Fin 3), dist (duffy (x 0) (x 1) (x 2) b) (duffy (y 0) (y 1) (y 2) b) ≤ δ
  --> ⊢ |(fun a s t => z * (f a * g s * h t)) (x 0) (x 1) (x 2) - (fun a s t => z * (f a * g s * h t)) (y 0) (y 1) (y 2)| ≤ |z| * (↑F * ↑G1 * ↑H1 + 2 * ↑F * ↑G * ↑H1 + 2 * ↑F * ↑G * ↑H) * δ
  have d0 : |x 0 - y 0| ≤ δ := D 0
  have d1 : |x 0 * x 1 - y 0 * y 1| ≤ δ := D 1
  have d2 : |x 0 * x 1 * x 2 - y 0 * y 1 * y 2| ≤ δ := D 2
  have step {a a' s s' : ℝ} (h : |a - a'| ≤ δ) (h' : |a * s - a' * s'| ≤ δ) (hs : |s| ≤ 1) : |a'| * |s - s'| ≤ 2 * δ := by
    rw [← abs_mul, show a' * (s - s') = a * s - a' * s' - (a - a') * s by ring]
    --> ⊢ |a * s - a' * s' - (a - a') * s| ≤ 2 * δ
    grw [abs_sub, abs_mul, hs, h, h']; /-> ⊢ δ + δ * 1 ≤ 2 * δ -/ linarith
  have e1 := step d0 d1 (X1 1); have e2 := step d1 d2 (X1 2)
  --> e1 : |y 0| * |x 1 - y 1| ≤ 2 * δ;  e2 : |y 0 * y 1| * |x 2 - y 2| ≤ 2 * δ
  have f2 : |f (y 0)| ≤ F * |y 0| := by simpa [f0] using hF _ (Y 0) 0 (by simp)
  have g2 : |g (y 1)| ≤ G * |y 1| := by simpa [g0] using hG _ (Y 1) 0 (by simp)
  rw [← mul_sub, abs_mul, mul_assoc |z|]; gcongr
  --> ⊢ |f (x 0) * g (x 1) * h (x 2) - f (y 0) * g (y 1) * h (y 2)| ≤ … * δ
  calc _ = |(f (x 0) - f (y 0)) * g (x 1) * h (x 2) + f (y 0) * (g (x 1) - g (y 1)) * h (x 2)
        + f (y 0) * g (y 1) * (h (x 2) - h (y 2))| := by congr 1; /-> ⊢ f (x 0) * g (x 1) * h (x 2) - f (y 0) * g (y 1) * h (y 2) = (f (x 0) - f (y 0)) * g (x 1) * h (x 2) + f (y 0) * (g (x 1) - g (y 1)) * h (x 2) + f (y 0) * g (y 1) * (h (x 2) - h (y 2)) -/ ring
    _ ≤ F * G1 * H1 * |x 0 - y 0| + F * G * H1 * (|y 0| * |x 1 - y 1|) + F * G * H * (|y 0 * y 1| * |x 2 - y 2|) := by
      grw [abs_add_three]; simp only [abs_mul]
      --> ⊢ |f (x 0) - f (y 0)| * |g (x 1)| * |h (x 2)| + |f (y 0)| * |g (x 1) - g (y 1)| * |h (x 2)| + |f (y 0)| * |g (y 1)| * |h (x 2) - h (y 2)| ≤ … + ↑F * ↑G * ↑H * (|y 0| * |y 1| * |x 2 - y 2|)
      grw [g1 _ (X 1), h1 _ (X 2), hF _ (X 0) _ (Y 0), hG _ (X 1) _ (Y 1), hH _ (X 2) _ (Y 2), f2, g2]; /-> ⊢ ↑F * |x 0 - y 0| * ↑G1 * ↑H1 + ↑F * |y 0| * (↑G * |x 1 - y 1|) * ↑H1 + ↑F * |y 0| * (↑G * |y 1|) * (↑H * |x 2 - y 2|) ≤ … -/ linarith
    _ ≤ _ := by grw [d0, e1, e2]; /-> ⊢ ↑F * ↑G1 * ↑H1 * δ + ↑F * ↑G * ↑H1 * (2 * δ) + ↑F * ↑G * ↑H * (2 * δ) ≤ … -/ linarith

end

def unduffy (f : ℝ → ℝ → ℝ → ℝ) (Y : V) : ℝ := f (Y 0) (Y 1 / Y 0) (Y 2 / Y 1)

lemma DLip.on {f} (h : DLip f) : ∃ C, LipschitzOnWith C (unduffy f) Kc := by
  obtain ⟨C, h⟩ := h
  --> C : ℝ
  --> h : ∀ x ∈ Icc 0 1, ∀ y ∈ Icc 0 1, |f (x 0) (x 1) (x 2) - f (y 0) (y 1) (y 2)| ≤ C * dist (duffy (x 0) (x 1) (x 2)) (duffy (y 0) (y 1) (y 2))
  have key (Y) (hY : Y ∈ Kc) : ![Y 0, Y 1 / Y 0, Y 2 / Y 1] ∈ Icc (0 : V) 1 ∧ duffy (Y 0) (Y 1 / Y 0) (Y 2 / Y 1) = Y := by
    obtain ⟨a, b, c, d⟩ := hY
    --> a : 0 ≤ Y 2;  b : Y 2 ≤ Y 1;  c : Y 1 ≤ Y 0;  d : Y 0 ≤ 1
    have a1 := a.trans b; have a0 := a1.trans c
    --> a1 : 0 ≤ Y 1;  a0 : 0 ≤ Y 0
    have e1 : Y 0 * (Y 1 / Y 0) = Y 1 := mul_div_cancel_of_imp' fun _ => by linarith
    have e2 : Y 1 * (Y 2 / Y 1) = Y 2 := mul_div_cancel_of_imp' fun _ => by linarith
    refine ⟨⟨fun i => ?_, fun i => ?_⟩, funext fun i => ?_⟩ <;> fin_cases i <;>
      simp [duffy, e1, e2, a, b, c, d, a0, a1, div_nonneg, div_le_one_of_le₀]
  refine ⟨_, .of_dist_le' (K := C) fun X hX Y hY => ?_⟩
  --> X : V;  hX : X ∈ Kc;  Y : V;  hY : Y ∈ Kc  ⊢ dist (unduffy f X) (unduffy f Y) ≤ C * dist X Y
  simpa [(key X hX).2, (key Y hY).2, unduffy, Real.dist_eq] using h _ (key X hX).1 _ (key Y hY).1

lemma convex_Kc : Convex ℝ Kc := by
  rintro X ⟨_, _, _, _⟩ Y ⟨_, _, _, _⟩ a b _ _ _
  --> X : V;  left✝⁵ : 0 ≤ X 2;  left✝⁴ : X 2 ≤ X 1;  left✝³ : X 1 ≤ X 0;  right✝¹ : X 0 ≤ 1;  Y : V
  --> left✝² : 0 ≤ Y 2;  left✝¹ : Y 2 ≤ Y 1;  left✝ : Y 1 ≤ Y 0;  right✝ : Y 0 ≤ 1;  a b : ℝ;  a✝² : 0 ≤ a
  --> a✝¹ : 0 ≤ b;  a✝ : a + b = 1  ⊢ a • X + b • Y ∈ Kc
  refine ⟨?_, ?_, ?_, ?_⟩ <;> simp <;> nlinarith

lemma glue {F L : V → ℝ} (hL : Continuous L) {C} (h0 : LipschitzOnWith C F {X ∈ Kc | L X ≤ 1})
    (h1 : LipschitzOnWith C F {X ∈ Kc | 1 ≤ L X}) : LipschitzOnWith C F Kc := by
  refine .of_dist_le_mul fun X hX Y hY => ?_
  --> X : V;  hX : X ∈ Kc;  Y : V;  hY : Y ∈ Kc  ⊢ dist (F X) (F Y) ≤ ↑C * dist X Y
  wlog le : L X ≤ L Y generalizing X Y
  --> this : ∀ X ∈ Kc, ∀ Y ∈ Kc, L X ≤ L Y → dist (F X) (F Y) ≤ ↑C * dist X Y;  le : ¬L X ≤ L Y
  · simpa only [dist_comm] using this Y hY X hX (by linarith)
  --> le : L X ≤ L Y
  rcases le_total (L Y) 1 with y | y
  --> y : L Y ≤ 1
  · exact h0.dist_le_mul X ⟨hX, le.trans y⟩ Y ⟨hY, y⟩
  --> y : 1 ≤ L Y
  rcases le_total 1 (L X) with x | x
  --> x : 1 ≤ L X
  · exact h1.dist_le_mul X ⟨hX, x⟩ Y ⟨hY, y⟩
  --> x : L X ≤ 1
  obtain ⟨Z, s, z⟩ := (convex_segment (𝕜 := ℝ) X Y).isPreconnected.intermediate_value (left_mem_segment ..)
    (right_mem_segment ..) hL.continuousOn ⟨x, y⟩
  --> Z : V;  s : Z ∈ segment ℝ X Y;  z : L Z = 1
  have hZ := convex_Kc.segment_subset hX hY s
  --> hZ : Z ∈ Kc
  rw [← dist_add_dist_of_mem_segment s]
  --> ⊢ dist (F X) (F Y) ≤ ↑C * (dist X Z + dist Z Y)
  linarith [dist_triangle (F X) (F Z) (F Y), h0.dist_le_mul X ⟨hX, x⟩ Z ⟨hZ, z.le⟩, h1.dist_le_mul Z ⟨hZ, z.ge⟩ Y ⟨hY, y⟩]

def fold (X : V) : V :=
  ![max 0 (min 1 (X 0)), min (max 0 (min 1 (X 0))) (max |X 1| |X 2|), min (max 0 (min 1 (X 0))) (min |X 1| |X 2|)]

lemma exists_trial (U : ℕ → ℝ → ℝ → ℝ → ℝ) (lip : ∀ t < 2, DLip (U t)) (join : ∀ s θ, U 0 1 s θ = U 1 1 s θ)
    (wall : ∀ t < 2, ∀ a s, U t a s 0 = 0) (base : ∀ a θ, U 1 a 1 θ = 0) (tip : ∀ s θ, U 1 0 s θ = 0) :
    ∃ C u, Lip C u ∧ (∀ g, u ∘ sym g = u) ∧ ∀ t < 2, ∀ X, chart t X ∈ K → u X = unduffy (U t) (chart t X) := by
  let F (X : V) := if X 0 + X 2 ≤ 1 then unduffy (U 0) (chart 0 X) else unduffy (U 1) (chart 1 X)
  have F0 (X : V) (h : X 0 + X 2 ≤ 1) : F X = unduffy (U 0) (chart 0 X) := if_pos h
  have F1 (X : V) (h : 1 ≤ X 0 + X 2) : F X = unduffy (U 1) (chart 1 X) := by
    refine ite_eq_right_iff.2 fun h' => ?_
    --> h' : X 0 + X 2 ≤ 1  ⊢ unduffy (U 0) (chart 0 X) = unduffy (U 1) (chart 1 X)
    simp only [unduffy, chart, le_antisymm h' h, Matrix.cons_val]; /-> ⊢ U 0 ((1 - 2 * ↑0) * (1 - 2 * ↑0)) ((X 0 - X 2) / ((1 - 2 * ↑0) * (1 - 2 * ↑0))) ((X 0 - X 1) / (X 0 - X 2)) = U 1 ((1 - 2 * ↑1) * (1 - 2 * ↑1)) ((X 0 - X 2) / ((1 - 2 * ↑1) * (1 - 2 * ↑1))) ((X 0 - X 1) / (X 0 - X 2)) -/ norm_num [join]
  have piece (t) (ht : t < 2) (S : Set V) (sub : S ⊆ Kc) (m : MapsTo (chart t) S Kc) (e : ∀ X ∈ S, F X = unduffy (U t) (chart t X)) :
      ∃ C, LipschitzOnWith C F S := by
    obtain ⟨C, hC⟩ := (lip t ht).on
    --> C : NNReal;  hC : LipschitzOnWith C (unduffy (U t)) Kc
    obtain ⟨D, hD⟩ := (smooth_chart t).locallyLipschitz.locallyLipschitzOn.exists_lipschitzOnWith_of_compact (isCompact_Icc (a := 0) (b := 1))
    --> D : NNReal;  hD : LipschitzOnWith D (chart t) (Icc 0 1)
    have := hC.comp (hD.mono (sub.trans fun X ⟨_, _, _, _⟩ => by constructor <;> intro i <;> fin_cases i <;> simp <;> linarith)) m
    --> this : LipschitzOnWith (C * D) (unduffy (U t) ∘ chart t) S
    exact ⟨_, fun X hX Y hY => by rw [e X hX, e Y hY]; /-> X : V;  hX : X ∈ S;  Y : V;  hY : Y ∈ S  ⊢ edist (unduffy (U t) (chart t X)) (unduffy (U t) (chart t Y)) ≤ ↑?m.1084 * edist X Y -/ exact this hX hY⟩
  obtain ⟨C0, h0⟩ := piece 0 two_pos {X ∈ Kc | X 0 + X 2 ≤ 1} (sep_subset _ _)
    (fun X ⟨⟨_, _, _, _⟩, _⟩ => by refine ⟨?_, ?_, ?_, ?_⟩ <;> simp [chart] <;> linarith) fun X h => F0 X h.2
  --> C0 : NNReal;  h0 : LipschitzOnWith C0 F {X | X ∈ Kc ∧ X 0 + X 2 ≤ 1}
  obtain ⟨C1, h1⟩ := piece 1 one_lt_two {X ∈ Kc | 1 ≤ X 0 + X 2} (sep_subset _ _)
    (fun X ⟨⟨_, _, _, _⟩, _⟩ => by refine ⟨?_, ?_, ?_, ?_⟩ <;> simp [chart] <;> linarith) fun X h => F1 X h.2
  --> C1 : NNReal;  h1 : LipschitzOnWith C1 F {X | X ∈ Kc ∧ 1 ≤ X 0 + X 2}
  have lF := glue (by fun_prop) (h0.weaken (le_max_left C0 C1)) (h1.weaken (le_max_right C0 C1))
  --> lF : LipschitzOnWith (max C0 C1) F Kc
  have mem (X) : fold X ∈ Kc := by clear * -; refine ⟨?_, ?_, ?_, ?_⟩ <;> simp only [fold, Matrix.cons_val] <;> grind
  have lf : LipschitzWith 1 fold := by
    refine .mk_one fun X Y => (dist_pi_le_iff dist_nonneg).2 fun i => ?_
    --> X Y : V;  i : Fin 3  ⊢ dist (fold X i) (fold Y i) ≤ dist X Y
    have e (k) : LipschitzWith 1 fun X : V => X k := LipschitzWith.eval (α := fun _ => ℝ) k
    have a (k) : LipschitzWith 1 fun X : V => |X k| := by simpa [Function.comp_def] using lipschitzWith_one_norm.comp (e k)
    have c := ((e 0).const_min 1).const_max 0
    --> c : LipschitzWith 1 fun x => max 0 (min 1 (x 0))
    fin_cases i
    --> ⊢ dist (fold X ((fun i => i) ⟨0, ⋯⟩)) (fold Y ((fun i => i) ⟨0, ⋯⟩)) ≤ dist X Y
    · simpa [fold] using c.dist_le_mul X Y
    --> ⊢ dist (fold X ((fun i => i) ⟨1, ⋯⟩)) (fold Y ((fun i => i) ⟨1, ⋯⟩)) ≤ dist X Y
    · simpa [fold] using (c.min ((a 1).max (a 2))).dist_le_mul X Y
    --> ⊢ dist (fold X ((fun i => i) ⟨2, ⋯⟩)) (fold Y ((fun i => i) ⟨2, ⋯⟩)) ≤ dist X Y
    · simpa [fold] using (c.min ((a 1).min (a 2))).dist_le_mul X Y
  refine ⟨_, F ∘ fold, ⟨lipschitzOnWith_univ.1 (lF.comp lf.lipschitzOnWith fun X _ => mem X), fun X hX => ?_⟩, fun g => ?_, ?_⟩
  --> X : V;  hX : X ∉ Pyr  ⊢ (F ∘ fold) X = 0
  · have : fold X 0 = 1 ∨ fold X 0 = fold X 1 := by
      replace hX : ¬(X 0 < 1 ∧ |X 1| < X 0 ∧ |X 2| < X 0) := hX
      clear * - hX
      simp only [fold, Matrix.cons_val]; /-> ⊢ max 0 (min 1 (X 0)) = 1 ∨ max 0 (min 1 (X 0)) = min (max 0 (min 1 (X 0))) (max |X 1| |X 2|) -/ grind
    have m := (mem X).1
    --> m : 0 ≤ fold X 2
    rw [Function.comp_apply]; generalize fold X = Z at *
    --> Z : V;  this : Z 0 = 1 ∨ Z 0 = Z 1;  m : 0 ≤ Z 2  ⊢ F Z = 0
    rcases this with e | e
    --> e : Z 0 = 1
    · have : chart 1 Z 1 = chart 1 Z 0 := by simp [chart, e]; /-> ⊢ 1 - Z 2 = (1 - 2) * (1 + Z 2 - 2) -/ ring
      rw [F1 Z (by linarith), unduffy, this]
      --> ⊢ U 1 (chart 1 Z 0) (chart 1 Z 0 / chart 1 Z 0) (chart 1 Z 2 / chart 1 Z 0) = 0
      by_cases z : chart 1 Z 0 = 0 <;> simp [z, tip, base]
    --> e : Z 0 = Z 1
    · simp [F, unduffy, chart, e, wall]
  --> g : D4  ⊢ (F ∘ fold) ∘ ⇑(sym g) = F ∘ fold
  · ext X; refine congrArg F ?_
    --> X : V  ⊢ fold ((sym g) X) = fold X
    rcases g with ⟨_ | _, _ | _, _ | _⟩ <;> simp [fold, sym_apply, sgn, max_comm |X 2|, min_comm |X 2|]
  --> ⊢ ∀ t < 2, ∀ (X : V), chart t X ∈ K → (F ∘ fold) X = unduffy (U t) (chart t X)
  · rintro t ht X ⟨a, b, c, d⟩
    --> t : ℕ;  ht : t < 2;  X : V;  a : 0 < chart t X 2;  b : chart t X 2 < chart t X 1
    --> c : chart t X 1 < chart t X 0;  d : chart t X 0 < 1
    have id (a : 0 < X 2) (b : X 2 < X 1) (c : X 1 < X 0) (d : X 0 < 1) : fold X = X := by
      clear * - a b c d
      ext i; /-> i : Fin 3  ⊢ fold X i = X i -/ fin_cases i <;> simp [fold] <;> grind
    interval_cases t <;> simp [chart] at a b c d <;> rw [Function.comp_apply, id (by linarith) (by linarith) (by linarith) (by linarith)]
    --> ht : 0 < 2;  a : X 1 < X 0;  b : X 2 < X 1;  c : X 0 - X 2 < X 0 + X 2;  d : X 0 + X 2 < 1
    --> ⊢ F X = unduffy (U 0) (chart 0 X)
    exacts [F0 X (by linarith), F1 X (by linarith)]

/-- The gradient of the trial function, from its derivatives `d0`, `d1` and `d2` along the edges of a patch. -/
lemma trial_jet {U : ℝ → ℝ → ℝ → ℝ} (dU : Differentiable ℝ fun p : ℝ × ℝ × ℝ => U p.1 p.2.1 p.2.2) {u : V → ℝ} {t} (ht : t < 2)
    (h : ∀ X, chart t X ∈ K → u X = unduffy U (chart t X)) {a s θ : ℝ} (ha : a ∈ Ioo 0 1) (hs : s ∈ Ioo 0 1)
    (hθ : θ ∈ Ioo 0 1) {d0 d1 d2 : ℝ} (h0 : HasDerivAt (U · s θ) (d0 + s * d1 + s * θ * d2) a)
    (h1 : HasDerivAt (U a · θ) (a * d1 + a * θ * d2) s) (h2 : HasDerivAt (U a s ·) (a * s * d2) θ) :
    u (patch t (duffy a s θ)) = U a s θ ∧ pd u 0 (patch t (duffy a s θ)) = (1 - 2 * t) * d0 + d1 + d2 ∧
      pd u 1 (patch t (duffy a s θ)) = -d2 ∧ pd u 2 (patch t (duffy a s θ)) = (1 - 2 * t) * d0 - d1 := by
  have mem {a s θ : ℝ} (ha : a ∈ Ioo 0 1) (hs : s ∈ Ioo 0 1) (hθ : θ ∈ Ioo 0 1) : chart t (patch t (duffy a s θ)) ∈ K := by
    rw [chart_patch ht]; /-> ⊢ duffy a s θ ∈ K -/ exact duffy_mem (c := ![a, s, θ]) (mem_cube.2 ⟨ha, hs, hθ⟩)
  have val {a s θ : ℝ} (ha : a ∈ Ioo 0 1) (hs : s ∈ Ioo 0 1) (hθ : θ ∈ Ioo 0 1) : u (patch t (duffy a s θ)) = U a s θ := by
    rw [h _ (mem ha hs hθ), chart_patch ht]; /-> ⊢ unduffy U (duffy a s θ) = U a s θ -/ simp [unduffy, duffy, ha.1.ne', hs.1.ne']
  have du : DifferentiableAt ℝ u (patch t (duffy a s θ)) := by
    have (Y) (hY : Y ∈ K) : DifferentiableAt ℝ (unduffy U) Y := by
      have y1 := (hY.1.trans hY.2.1).ne'; have y0 := ((hY.1.trans hY.2.1).trans hY.2.2.1).ne'
      --> y1 : Y 1 ≠ 0;  y0 : Y 0 ≠ 0
      refine (dU _).comp (f := fun Y : V => (Y 0, Y 1 / Y 0, Y 2 / Y 1)) Y ?_
      --> ⊢ DifferentiableAt ℝ (fun Y => (Y 0, Y 1 / Y 0, Y 2 / Y 1)) Y
      simp only [div_eq_mul_inv]; /-> ⊢ DifferentiableAt ℝ (fun Y => (Y 0, Y 1 * (Y 0)⁻¹, Y 2 * (Y 1)⁻¹)) Y -/ fun_prop (disch := assumption)
    exact ((this _ (mem ha hs hθ)).comp _ ((smooth_chart t).differentiable one_ne_zero _)).congr_of_eventuallyEq
      (eventually_of_mem ((open_K.preimage (smooth_chart t).continuous).mem_nhds (mem ha hs hθ)) h)
  have dv := du.fun_comp' _ ((smooth_patch t).differentiable one_ne_zero _)
  --> dv : DifferentiableAt ℝ (fun x => u (patch t x)) (duffy a s θ)
  have e1 := (chain1 dv).unique (h0.congr_of_eventuallyEq (eventually_of_mem (isOpen_Ioo.mem_nhds ha) fun _ h => val h hs hθ))
  --> e1 : pd (fun x => u (patch t x)) 0 (duffy a s θ) + s * pd (fun x => u (patch t x)) 1 (duffy a s θ) + s * θ * pd (fun x => u (patch t x)) 2 (duffy a s θ) = d0 + s * d1 + s * θ * d2
  have e2 := (chain2 dv).unique (h1.congr_of_eventuallyEq (eventually_of_mem (isOpen_Ioo.mem_nhds hs) fun _ h => val ha h hθ))
  --> e2 : a * pd (fun x => u (patch t x)) 1 (duffy a s θ) + a * θ * pd (fun x => u (patch t x)) 2 (duffy a s θ) = a * d1 + a * θ * d2
  have e3 := (chain3 dv).unique (h2.congr_of_eventuallyEq (eventually_of_mem (isOpen_Ioo.mem_nhds hθ) fun _ h => val ha hs h))
  --> e3 : a * s * pd (fun x => u (patch t x)) 2 (duffy a s θ) = a * s * d2
  refine ⟨val ha hs hθ, ?_⟩
  --> ⊢ pd u 0 (patch t (duffy a s θ)) = (1 - 2 * ↑t) * d0 + d1 + d2 ∧ pd u 1 (patch t (duffy a s θ)) = -d2 ∧ pd u 2 (patch t (duffy a s θ)) = (1 - 2 * ↑t) * d0 - d1
  obtain ⟨p0, p1, p2⟩ := pd_patch du
  --> p0 : pd (fun Y => u (patch t Y)) 0 (duffy a s θ) = (1 - 2 * ↑t) * (pd u 0 (patch t (duffy a s θ)) + pd u 1 (patch t (duffy a s θ)) + pd u 2 (patch t (duffy a s θ))) / 2
  --> p1 : pd (fun Y => u (patch t Y)) 1 (duffy a s θ) = (pd u 0 (patch t (duffy a s θ)) + pd u 1 (patch t (duffy a s θ)) - pd u 2 (patch t (duffy a s θ))) / 2
  --> p2 : pd (fun Y => u (patch t Y)) 2 (duffy a s θ) = -pd u 1 (patch t (duffy a s θ))
  generalize pd (fun Y => u (patch t Y)) = g at *
  --> g : Fin 3 → V → ℝ
  --> e1 : g 0 (duffy a s θ) + s * g 1 (duffy a s θ) + s * θ * g 2 (duffy a s θ) = d0 + s * d1 + s * θ * d2
  --> e2 : a * g 1 (duffy a s θ) + a * θ * g 2 (duffy a s θ) = a * d1 + a * θ * d2
  --> e3 : a * s * g 2 (duffy a s θ) = a * s * d2;  p0 : g 0 (duffy a s θ) = …;  p1 : g 1 (duffy a s θ) = …
  --> p2 : g 2 (duffy a s θ) = -pd u 1 (patch t (duffy a s θ))
  have g2 : g 2 (duffy a s θ) = d2 := mul_left_cancel₀ (mul_pos ha.1 hs.1).ne' e3
  have g1 : g 1 (duffy a s θ) = d1 := mul_left_cancel₀ ha.1.ne' (by rw [g2] at e2; /-> e2 : a * g 1 (duffy a s θ) + a * θ * d2 = a * d1 + a * θ * d2  ⊢ a * g 1 (duffy a s θ) = a * d1 -/ linarith)
  have g0 : g 0 (duffy a s θ) = d0 := by rw [g1, g2] at e1; /-> e1 : g 0 (duffy a s θ) + s * d1 + s * θ * d2 = d0 + s * d1 + s * θ * d2 -/ linarith
  rw [← g0, ← g1, ← g2, p0, p1, p2]
  refine ⟨?_, ?_, ?_⟩ <;> interval_cases t <;> push_cast <;> linarith

end Dot
end

/-! ## Orthogonal sums of powers: the functions of Müntz and Legendre, and Jacobi's polynomials -/
noncomputable section
namespace Dot
open Finset

/-- Row `p` of `C` has the coefficients of the `p`-th orthogonal function for the Gram matrix `1 / (x i + x j)`. -/
structure Orth (n : ℕ) (x : ℕ → ℝ) (C : ℕ → ℕ → ℝ) : Prop where
  euler : ∀ p < n, ∀ i, C p i * x i = x p * C p i + ∑ q ∈ range p, 2 * x q * C q i
  one : ∀ p < n, ∑ i ∈ range n, C p i = 1

variable {n : ℕ} {x : ℕ → ℝ} {C : ℕ → ℕ → ℝ}

lemma Orth.of (zero : ∀ i, C 0 i * x i = x 0 * C 0 i) (step : ∀ p i, p + 1 < n → (x i - x (p + 1)) * C (p + 1) i = (x i + x p) * C p i)
    (one : ∀ p < n, ∑ i ∈ range n, C p i = 1) : Orth n x C := by
  refine ⟨fun p hp i => ?_, one⟩
  --> p : ℕ;  hp : p < n;  i : ℕ  ⊢ C p i * x i = x p * C p i + ∑ q ∈ range p, 2 * x q * C q i
  induction p with
  --> hp : 0 < n  ⊢ C 0 i * x i = x 0 * C 0 i + ∑ q ∈ range 0, 2 * x q * C q i
  | zero => simp [zero]
  --> ih : p < n → C p i * x i = x p * C p i + ∑ q ∈ range p, 2 * x q * C q i;  hp : p + 1 < n
  --> ⊢ C (p + 1) i * x i = x (p + 1) * C (p + 1) i + ∑ q ∈ range (p + 1), 2 * x q * C q i
  | succ p ih => rw [sum_range_succ]; /-> ⊢ C (p + 1) i * x i = x (p + 1) * C (p + 1) i + (∑ x_1 ∈ range p, 2 * x x_1 * C x_1 i + 2 * x p * C p i) -/ linarith [ih (by omega), step p i hp]

def muntz (n : ℕ) (x : ℕ → ℝ) : ℕ → ℕ → ℝ
  | 0 => fun i => if i = 0 then 1 else 0
  | p + 1 => fun i => muntz n x p i * (x i + x p) / (x i - x (p + 1)) +
      if i = p + 1 then 1 - ∑ j ∈ range n, muntz n x p j * (x j + x p) / (x j - x (p + 1)) else 0

lemma orth_muntz (h : ∀ i < n, ∀ j < i, x j ≠ x i) : Orth n x (muntz n x) := by
  have z (p i) (h : p < i) : muntz n x p i = 0 := by
    induction p with
    --> h : 0 < i  ⊢ muntz n x 0 i = 0
    | zero => simp [muntz, h.ne']
    --> ih : p < i → muntz n x p i = 0;  h : p + 1 < i  ⊢ muntz n x (p + 1) i = 0
    | succ p ih => simp [muntz, h.ne', ih (by omega)]
  refine .of (by simp +contextual [muntz]) (fun p i hp => ?_) fun p hp => by cases p <;> simp [muntz, sum_add_distrib, hp]
  --> p i : ℕ;  hp : p + 1 < n  ⊢ (x i - x (p + 1)) * muntz n x (p + 1) i = (x i + x p) * muntz n x p i
  rcases lt_trichotomy i (p + 1) with l | rfl | l
  --> l : i < p + 1
  · have := sub_ne_zero.2 (h _ hp i l); simp only [muntz, if_neg l.ne]; field_simp; /-> this : x i - x (p + 1) ≠ 0  ⊢ muntz n x p i * (x i + x p) + (x i - x (p + 1)) * 0 = muntz n x p i * (x i + x p) -/ ring
  --> ⊢ (x (p + 1) - x (p + 1)) * muntz n x (p + 1) (p + 1) = (x (p + 1) + x p) * muntz n x p (p + 1)
  · simp [z p]
  --> l : p + 1 < i
  · simp [z _ _ l, z p i (by omega)]

def IsGram (x : ℕ → ℝ) (d : ℝ) (M : ℕ → ℕ → ℝ) (p q : ℕ) : Prop :=
  M p q = ((if p = 0 then 0 else (x q - x (p - 1) + d) * M (p - 1) q) + (if q = 0 then 0 else (x p - x (q - 1) + d) * M p (q - 1))
    + if p = 0 then (if q = 0 then 1 else 0.0) else if q = 0 then 0 else (x (p - 1) + x (q - 1) - d) * M (p - 1) (q - 1)) / (x p + x q + d)

/-- `M` has the integrals of the products of two of the functions `f`, with the weight `a ^ k`. -/
def Pair (n k : ℕ) (f : ℝ → ℕ → ℝ) (M : ℕ → ℕ → ℝ) : Prop := ∀ p < n, ∀ q < n,
  IntervalIntegrable (fun a => a ^ k * (f a p * f a q)) volume 0 1 ∧ ∫ a in (0:ℝ)..1, a ^ k * (f a p * f a q) = M p q

lemma Orth.pair (o : Orth n x C) {d : ℝ} {k : ℕ} (pos : ∀ i < n, 0 < 2 * x i + d) {M} (hM : ∀ p < n, ∀ q < n, IsGram x d M p q)
    {f : ℝ → ℕ → ℝ} (hf : ∀ a p, f a p = ∑ i ∈ range n, C p i * a ^ (x i + (d - k - 1) / 2)) : Pair n k f M := by
  have P {i j} (hi : i < n) (hj : j < n) : 0 < x i + x j + d := by linarith [pos i hi, pos j hj]
  obtain ⟨G, hG⟩ : ∃ G : ℕ → ℕ → ℝ, ∀ p q, G p q = ∑ i ∈ range n, ∑ j ∈ range n, C p i * C q j / (x i + x j + d) := ⟨_, fun _ _ => rfl⟩
  have D (p) (hp : p < n) (q) (hq : q < n) : G p q * (x p + x q + d) + ∑ r ∈ range p, 2 * x r * G r q + ∑ r ∈ range q, 2 * x r * G p r = 1 := by
    rw [show (1:ℝ) = (∑ i ∈ range n, C p i) * ∑ i ∈ range n, C q i by rw [o.one p hp, o.one q hq, mul_one], sum_mul_sum]
    --> ⊢ … = ∑ i ∈ range n, ∑ j ∈ range n, C p i * C q j
    simp only [hG, mul_sum, sum_mul]
    --> ⊢ ∑ x_1 ∈ range n, ∑ i ∈ range n, C p x_1 * C q i / (x x_1 + x i + d) * (x p + x q + d) + ∑ x_1 ∈ range p, ∑ x_2 ∈ range n, ∑ i ∈ range n, 2 * x x_1 * (C x_1 x_2 * C q i / (x x_2 + x i + d)) + ∑ x_1 ∈ range q, ∑ x_2 ∈ range n, ∑ i ∈ range n, 2 * x x_1 * (C p x_2 * C x_1 i / (x x_2 + x i + d)) = …
    rw [← sum_comm_cycle (u := range p), ← sum_comm_cycle (u := range q)]; simp only [← sum_add_distrib]
    --> ⊢ ∑ x_1 ∈ range n, ∑ x_2 ∈ range n, (C p x_1 * C q x_2 / (x x_1 + x x_2 + d) * (x p + x q + d) + ∑ z ∈ range p, 2 * x z * (C z x_1 * C q x_2 / (x x_1 + x x_2 + d)) + ∑ z ∈ range q, 2 * x z * (C p x_1 * C z x_2 / (x x_1 + x x_2 + d))) = …
    refine sum_congr rfl fun i hi => sum_congr rfl fun j hj => ?_
    --> i : ℕ;  hi : i ∈ range n;  j : ℕ;  hj : j ∈ range n
    --> ⊢ C p i * C q j / (x i + x j + d) * (x p + x q + d) + ∑ z ∈ range p, 2 * x z * (C z i * C q j / (x i + x j + d)) + ∑ z ∈ range q, 2 * x z * (C p i * C z j / (x i + x j + d)) = C p i * C q j
    have := P (mem_range.1 hi) (mem_range.1 hj)
    --> this : 0 < x i + x j + d
    have e1 : ∑ r ∈ range p, 2 * x r * (C r i * C q j / (x i + x j + d)) = (∑ r ∈ range p, 2 * x r * C r i) * (C q j / (x i + x j + d)) := by
      rw [sum_mul]; /-> ⊢ … = ∑ i_1 ∈ range p, 2 * x i_1 * C i_1 i * (C q j / (x i + x j + d)) -/ exact sum_congr rfl fun _ _ => by ring
    have e2 : ∑ r ∈ range q, 2 * x r * (C p i * C r j / (x i + x j + d)) = (∑ r ∈ range q, 2 * x r * C r j) * (C p i / (x i + x j + d)) := by
      rw [sum_mul]; /-> ⊢ … = ∑ i_1 ∈ range q, 2 * x i_1 * C i_1 j * (C p i / (x i + x j + d)) -/ exact sum_congr rfl fun _ _ => by ring
    rw [e1, e2, ← sub_eq_of_eq_add' (o.euler p hp i), ← sub_eq_of_eq_add' (o.euler q hq j)]; field_simp; /-> ⊢ C p i * C q j * (x p + x q + d + (x i - x p) + (x j - x q)) = C p i * C q j * (x i + x j + d) -/ ring
  have E (p) (hp : p < n) (q) (hq : q < n) : M p q = G p q := by
    induction p using Nat.strong_induction_on generalizing q with | _ p ihp =>
    --> ihp : ∀ m < p, m < n → ∀ q < n, M m q = G m q
    induction q using Nat.strong_induction_on with | _ q ihq =>
    --> ihq : ∀ m < q, m < n → M p m = G p m
    rw [hM p hp q hq, div_eq_iff (P hp hq).ne']
    --> ⊢ (((if p = 0 then 0 else (x q - x (p - 1) + d) * M (p - 1) q) + if q = 0 then 0 else (x p - x (q - 1) + d) * M p (q - 1)) + if p = 0 then if q = 0 then 1 else 0.0 else if q = 0 then 0 else (x (p - 1) + x (q - 1) - d) * M (p - 1) (q - 1)) = G p q * (x p + x q + d)
    have d0 := D p hp q hq; have d1 := D (p - 1) (by omega) q hq; have d2 := D p hp (q - 1) (by omega)
    --> d0 : G p q * (x p + x q + d) + ∑ r ∈ range p, 2 * x r * G r q + ∑ r ∈ range q, 2 * x r * G p r = 1
    --> d1 : G (p - 1) q * (x (p - 1) + x q + d) + ∑ r ∈ range (p - 1), 2 * x r * G r q + ∑ r ∈ range q, 2 * x r * G (p - 1) r = 1
    --> d2 : G p (q - 1) * (x p + x (q - 1) + d) + ∑ r ∈ range p, 2 * x r * G r (q - 1) + ∑ r ∈ range (q - 1), 2 * x r * G p r = 1
    have d3 := D (p - 1) (by omega) (q - 1) (by omega)
    --> d3 : G (p - 1) (q - 1) * (x (p - 1) + x (q - 1) + d) + ∑ r ∈ range (p - 1), 2 * x r * G r (q - 1) + ∑ r ∈ range (q - 1), 2 * x r * G (p - 1) r = 1
    rcases p with _ | p <;> rcases q with _ | q <;>
      simp (disch := omega) only [Nat.add_sub_cancel, sum_range_succ, sum_range_zero, Nat.succ_ne_zero, ↓reduceIte, ihp, ihq] at d0 d1 d2 d3 ⊢ <;> linarith
  intro p hp q hq
  --> p : ℕ;  hp : p < n;  q : ℕ;  hq : q < n
  --> ⊢ IntervalIntegrable (fun a => a ^ k * (f a p * f a q)) volume 0 1 ∧ ∫ (a : ℝ) in 0..1, a ^ k * (f a p * f a q) = M p q
  have e : Set.EqOn (fun a : ℝ => a ^ k * (f a p * f a q))
      (fun a => ∑ I ∈ range n ×ˢ range n, C p I.1 * C q I.2 * a ^ (x I.1 + x I.2 + d - 1)) (Set.uIoc 0 1) := by
    intro a ha
    --> a : ℝ;  ha : a ∈ Set.uIoc 0 1  ⊢ (fun a => a ^ k * (f a p * f a q)) a = … a
    replace ha : 0 < a := by simpa using ha.1
    simp only [hf, sum_mul_sum, sum_product]; simp only [mul_sum]
    --> ⊢ ∑ x_1 ∈ range n, ∑ i ∈ range n, a ^ k * (C p x_1 * a ^ (x x_1 + (d - ↑k - 1) / 2) * (C q i * a ^ (x i + (d - ↑k - 1) / 2))) = ∑ x_1 ∈ range n, ∑ x_2 ∈ range n, C p x_1 * C q x_2 * a ^ (x x_1 + x x_2 + d - 1)
    refine sum_congr rfl fun i _ => sum_congr rfl fun j _ => ?_
    --> i : ℕ;  x✝¹ : i ∈ range n;  j : ℕ;  x✝ : j ∈ range n
    --> ⊢ a ^ k * (C p i * a ^ (x i + (d - ↑k - 1) / 2) * (C q j * a ^ (x j + (d - ↑k - 1) / 2))) = C p i * C q j * a ^ (x i + x j + d - 1)
    rw [show x i + x j + d - 1 = k + (x i + (d - k - 1) / 2) + (x j + (d - k - 1) / 2) by ring]
    --> ⊢ … = C p i * C q j * a ^ (↑k + (x i + (d - ↑k - 1) / 2) + (x j + (d - ↑k - 1) / 2))
    simp only [Real.rpow_add ha, Real.rpow_natCast]; /-> ⊢ a ^ k * (C p i * (a ^ x i * a ^ ((d - ↑k - 1) / 2)) * (C q j * (a ^ x j * a ^ ((d - ↑k - 1) / 2)))) = C p i * C q j * (a ^ k * (a ^ x i * a ^ ((d - ↑k - 1) / 2)) * (a ^ x j * a ^ ((d - ↑k - 1) / 2))) -/ ring
  have Q {I} (hI : I ∈ range n ×ˢ range n) : 0 < x I.1 + x I.2 + d := by simp at hI; /-> hI : I.1 < n ∧ I.2 < n -/ exact P hI.1 hI.2
  have i (I) (hI : I ∈ range n ×ˢ range n) : IntervalIntegrable (fun a : ℝ => C p I.1 * C q I.2 * a ^ (x I.1 + x I.2 + d - 1)) volume 0 1 :=
    (intervalIntegral.intervalIntegrable_rpow' (by linarith [Q hI])).const_mul _
  refine ⟨(intervalIntegrable_congr e).2 (by simpa only [sum_fn] using IntervalIntegrable.sum _ i), ?_⟩
  --> ⊢ ∫ (a : ℝ) in 0..1, a ^ k * (f a p * f a q) = M p q
  rw [intervalIntegral.integral_congr_ae (.of_forall e), intervalIntegral.integral_finsetSum i, E p hp q hq, hG, ← sum_product']
  --> ⊢ ∑ i ∈ range n ×ˢ range n, ∫ (x_1 : ℝ) in 0..1, C p i.1 * C q i.2 * x_1 ^ (x i.1 + x i.2 + d - 1) = ∑ x_1 ∈ range n ×ˢ range n, C p x_1.1 * C q x_1.2 / (x x_1.1 + x x_1.2 + d)
  refine sum_congr rfl fun I hI => ?_
  --> I : ℕ × ℕ;  hI : I ∈ range n ×ˢ range n
  --> ⊢ ∫ (x_1 : ℝ) in 0..1, C p I.1 * C q I.2 * x_1 ^ (x I.1 + x I.2 + d - 1) = C p I.1 * C q I.2 / (x I.1 + x I.2 + d)
  rw [intervalIntegral.integral_const_mul, integral_rpow (.inl (by linarith [Q hI]))]; /-> ⊢ C p I.1 * C q I.2 * ((1 ^ (x I.1 + x I.2 + d - 1 + 1) - 0 ^ (x I.1 + x I.2 + d - 1 + 1)) / (x I.1 + x I.2 + d - 1 + 1)) = … -/ simp [(Q hI).ne', div_eq_mul_inv]

lemma Orth.diag (o : Orth n x C) {k : ℕ} (pos : ∀ i < n, 0 < x i) {f : ℝ → ℕ → ℝ}
    (hf : ∀ a p, f a p = ∑ i ∈ range n, C p i * a ^ (x i + (0 - k - 1) / 2)) :
    Pair n k f fun p q => if p = q then 1 / (2 * x p) else 0 := by
  refine o.pair (d := 0) (by simpa using pos) (fun p hp q hq => ?_) hf
  --> p : ℕ;  hp : p < n;  q : ℕ;  hq : q < n
  --> ⊢ IsGram x 0 (fun p q => if p = q then 1 / (2 * x p) else 0) p q
  have := pos p hp; have := pos (p - 1) (by omega)
  --> this✝ : 0 < x p;  this : 0 < x (p - 1)
  rcases p with _ | p <;> rcases q with _ | q <;> simp +contextual [IsGram] at this ⊢
  --> hp : 0 < n;  this✝ : 0 < x 0;  hq : 0 < n;  this : 0 < x 0  ⊢ (x 0)⁻¹ * 2⁻¹ = (x 0 + x 0)⁻¹
  · ring
  --> hp : 0 < n;  this✝ : 0 < x 0;  hq : q + 1 < n;  this : 0 < x 0  ⊢ 0 = 0.0 / (x 0 + x (q + 1))
  · norm_num
  --> hp : p + 1 < n;  this✝ : 0 < x (p + 1);  hq : q + 1 < n;  this : 0 < x p
  --> ⊢ (if p = q then (x (q + 1))⁻¹ * 2⁻¹ else 0) = (if p = q then (x q + x q) * ((x q)⁻¹ * 2⁻¹) else 0) / (x (p + 1) + x (q + 1))
  · split_ifs with h
    --> h : p = q  ⊢ (x (q + 1))⁻¹ * 2⁻¹ = (x q + x q) * ((x q)⁻¹ * 2⁻¹) / (x (p + 1) + x (q + 1))
    · subst h; /-> hq : p + 1 < n  ⊢ (x (p + 1))⁻¹ * 2⁻¹ = (x p + x p) * ((x p)⁻¹ * 2⁻¹) / (x (p + 1) + x (p + 1)) -/ field_simp
    --> h : ¬p = q  ⊢ 0 = 0 / (x (p + 1) + x (q + 1))
    · simp

lemma sum_upper {q : ℕ} (hq : q < n) (z : ℝ) (v f : ℕ → ℝ) :
    ∑ p ∈ range n, (if p = q then z else if p < q then v p else 0) * f p = z * f q + ∑ p ∈ range q, v p * f p := by
  rw [← sum_subset (range_subset_range.2 hq) (fun p _ h => by simp at h; simp [h.ne', h.not_gt]), sum_range_succ_comm, if_pos rfl]
  --> ⊢ z * f q + ∑ x ∈ range q, (if x = q then z else if x < q then v x else 0) * f x = z * f q + ∑ p ∈ range q, v p * f p
  congr 1; /-> ⊢ ∑ x ∈ range q, (if x = q then z else if x < q then v x else 0) * f x = ∑ p ∈ range q, v p * f p -/ exact sum_congr rfl fun p h => by simp at h; /-> p : ℕ;  h : p < q  ⊢ (if p = q then z else if p < q then v p else 0) * f p = v p * f p -/ simp [h, h.ne]

/-- `a ^ (p - 2)` times the `r`-th Euler derivative of a sum of powers. -/
def fam (n : ℕ) (e : ℕ → ℝ) (C : ℕ → ℕ → ℝ) (r p : ℕ) (a : ℝ) (q : ℕ) : ℝ := ∑ i ∈ range n, C q i * (e i ^ r * a ^ (e i - 2 + p))

section
variable {e : ℕ → ℝ} {r p q : ℕ} {a : ℝ}
lemma fam_scale (ha : 0 < a) (p) : fam n e C r p a q = a ^ p * fam n e C r 0 a q := by
  simp only [fam, mul_sum]; /-> ⊢ ∑ i ∈ range n, C q i * (e i ^ r * a ^ (e i - 2 + ↑p)) = ∑ i ∈ range n, a ^ p * (C q i * (e i ^ r * a ^ (e i - 2 + ↑0))) -/ exact sum_congr rfl fun i _ => by simp [Real.rpow_add ha]; /-> i : ℕ;  x✝ : i ∈ range n  ⊢ C q i * (e i ^ r * (a ^ (e i - 2) * a ^ p)) = a ^ p * (C q i * (e i ^ r * a ^ (e i - 2))) -/ ring
lemma fam_cont (h : ∀ i < n, 1 < e i) (hp : 1 ≤ p) : Continuous (fam n e C r p · q) :=
  continuous_finsetSum _ fun i hi => continuous_const.mul (continuous_const.mul
    (Real.continuous_rpow_const (by rify at hp; /-> hp : 1 ≤ ↑p  ⊢ 0 ≤ e i - 2 + ↑p -/ linarith [h i (mem_range.1 hi)])))
lemma fam_deriv (h : ∀ i < n, 1 < e i) : HasDerivAt (fam n e C r 2 · q) (fam n e C (r + 1) 1 a q) a := by
  refine .fun_sum fun i hi => (((Real.hasDerivAt_rpow_const (.inr ?_)).const_mul _).const_mul _).congr_deriv ?_
  --> i : ℕ;  hi : i ∈ range n  ⊢ 1 ≤ e i - 2 + ↑2
  · simpa using (h i (mem_range.1 hi)).le
  --> i : ℕ;  hi : i ∈ range n
  --> ⊢ C q i * (e i ^ r * ((e i - 2 + ↑2) * a ^ (e i - 2 + ↑2 - 1))) = C q i * (e i ^ (r + 1) * a ^ (e i - 2 + ↑1))
  · push_cast; /-> ⊢ C q i * (e i ^ r * ((e i - 2 + 2) * a ^ (e i - 2 + 2 - 1))) = C q i * (e i ^ (r + 1) * a ^ (e i - 2 + 1)) -/ ring_nf
lemma fam_zero (h : ∀ i < n, 1 < e i) : fam n e C r 2 0 q = 0 :=
  sum_eq_zero fun i hi => by simp [(one_pos.trans (h i (mem_range.1 hi))).ne']
lemma fam_one (o : Orth n x C) (hq : q < n) : fam n e C 0 p 1 q = 1 := by simp [fam, o.one q hq]
lemma fam_euler (o : Orth n x C) (c : ℝ) (he : ∀ i, e i = x i + c) (hq : q < n) :
    fam n e C (r + 1) p a q = e q * fam n e C r p a q + ∑ j ∈ range q, 2 * x j * fam n e C r p a j := by
  simp only [fam, mul_sum]; rw [sum_comm, ← sum_add_distrib]; refine sum_congr rfl fun i _ => ?_
  --> i : ℕ;  x✝ : i ∈ range n
  --> ⊢ C q i * (e i ^ (r + 1) * a ^ (e i - 2 + ↑p)) = e q * (C q i * (e i ^ r * a ^ (e i - 2 + ↑p))) + ∑ x_1 ∈ range q, 2 * x x_1 * (C x_1 i * (e i ^ r * a ^ (e i - 2 + ↑p)))
  rw [← sum_congr rfl fun j _ => mul_assoc (2 * x j) (C j i) _, ← sum_mul]
  --> ⊢ … = … + (∑ i_1 ∈ range q, 2 * x i_1 * C i_1 i) * (e i ^ r * a ^ (e i - 2 + ↑p))
  rw [← sub_eq_of_eq_add' (o.euler q hq i), pow_succ, he i, he q]; /-> ⊢ C q i * ((x i + c) ^ r * (x i + c) * a ^ (x i + c - 2 + ↑p)) = (x q + c) * (C q i * ((x i + c) ^ r * a ^ (x i + c - 2 + ↑p))) + (C q i * x i - x q * C q i) * ((x i + c) ^ r * a ^ (x i + c - 2 + ↑p)) -/ ring
end

def jac (y : ℝ) (p i : ℕ) : ℝ :=
  (∏ l ∈ range p, -(y + l) / (l + 1)) * ∏ r ∈ range i, ((r:ℝ) - p) * (y + p + r) / ((r + 1) * (y + r))
def up (y : ℝ) (p : ℕ) : ℝ := (p + 1) * (y + p) / ((y + 2 * p) * (y + 2 * p + 1))
def down (y : ℝ) (p : ℕ) : ℝ := if p = 0 then 0 else p * (y + p - 1) / ((y + 2 * p) * (y + 2 * p - 1))
def times (y : ℝ) (p q : ℕ) : ℝ := if p = q + 1 then up y q else if p = q then 1 - up y q - down y q else if p + 1 = q then down y q else 0
def jacobi (n : ℕ) (y s : ℝ) (p : ℕ) : ℝ := ∑ i ∈ range n, jac y p i * s ^ i

section
variable {y : ℝ}
lemma jac_succ (p i) : jac y p (i + 1) = jac y p i * (((i:ℝ) - p) * (y + p + i) / ((i + 1) * (y + i))) := by
  simp only [jac, prod_range_succ, mul_assoc]
lemma jac_zero {p i} (h : p < i) : jac y p i = 0 := mul_eq_zero_of_right _ (prod_eq_zero (mem_range.2 h) (by simp))
variable (hy : 0 < y)
include hy
lemma jac_step (p i) : jac y p i = ((i:ℝ) - p - 1) * jac y (p + 1) i / (y + i + p) := by
  induction i with
  --> ⊢ jac y p 0 = (↑0 - ↑p - 1) * jac y (p + 1) 0 / (y + ↑0 + ↑p)
  | zero => simp only [jac, prod_range_succ, prod_range_zero]; push_cast; field_simp; /-> ⊢ (∏ x ∈ range p, -((y + ↑x) / (↑x + 1))) * (↑p + 1) * (y + 0 + ↑p) = -((∏ x ∈ range p, -((y + ↑x) / (↑x + 1))) * (0 - ↑p - 1) * (y + ↑p)) -/ ring
  --> ih : jac y p i = (↑i - ↑p - 1) * jac y (p + 1) i / (y + ↑i + ↑p)
  --> ⊢ jac y p (i + 1) = (↑(i + 1) - ↑p - 1) * jac y (p + 1) (i + 1) / (y + ↑(i + 1) + ↑p)
  | succ i ih => rw [jac_succ, jac_succ, ih]; push_cast; field_simp; /-> ⊢ (↑i - ↑p) * (↑i - ↑p - 1) * jac y (p + 1) i * (y + ↑p + ↑i) * (y + (↑i + 1) + ↑p) = jac y (p + 1) i * (y + ↑i + ↑p) * (↑i + 1 - ↑p - 1) * (↑i - (↑p + 1)) * (y + (↑p + 1) + ↑i) -/ ring

lemma jacobi_three {q} (hq : q + 1 < n) (s) :
    s * jacobi n y s q = up y q * jacobi n y s (q + 1) + (1 - up y q - down y q) * jacobi n y s q + down y q * jacobi n y s (q - 1) := by
  have d (q : ℕ) : down y (q + 1) = (q + 1) * (y + q) / ((y + 2 * q + 2) * (y + 2 * q + 1)) := by simp [down]; /-> ⊢ (↑q + 1) * (y + (↑q + 1) - 1) / ((y + 2 * (↑q + 1)) * (y + 2 * (↑q + 1) - 1)) = … -/ ring
  have d0 : down y 0 = 0 := rfl
  obtain ⟨n, rfl⟩ := Nat.exists_eq_add_one.2 (by omega : 0 < n)
  --> hq : q + 1 < n + 1
  --> ⊢ s * jacobi (n + 1) y s q = up y q * jacobi (n + 1) y s (q + 1) + (1 - up y q - down y q) * jacobi (n + 1) y s q + down y q * jacobi (n + 1) y s (q - 1)
  simp only [jacobi, mul_sum, ← sum_add_distrib]
  --> ⊢ ∑ i ∈ range (n + 1), s * (jac y q i * s ^ i) = ∑ x ∈ range (n + 1), (up y q * (jac y (q + 1) x * s ^ x) + (1 - up y q - down y q) * (jac y q x * s ^ x) + down y q * (jac y (q - 1) x * s ^ x))
  rw [sum_range_succ, sum_range_succ', jac_zero (by omega : q < n)]
  --> ⊢ ∑ x ∈ range n, s * (jac y q x * s ^ x) + s * (0 * s ^ n) = ∑ k ∈ range n, (up y q * (jac y (q + 1) (k + 1) * s ^ (k + 1)) + (1 - up y q - down y q) * (jac y q (k + 1) * s ^ (k + 1)) + down y q * (jac y (q - 1) (k + 1) * s ^ (k + 1))) + (up y q * (jac y (q + 1) 0 * s ^ 0) + (1 - up y q - down y q) * (jac y q 0 * s ^ 0) + down y q * (jac y (q - 1) 0 * s ^ 0))
  refine congrArg₂ _ (sum_congr rfl fun i _ => ?_) ?_ <;> rcases q with _ | q <;> simp only [jac_succ, d, d0, up, Nat.add_sub_cancel, zero_mul]
  --> i : ℕ;  x✝ : i ∈ range n;  hq : 0 + 1 < n + 1
  --> ⊢ s * (jac y 0 i * s ^ i) = (↑0 + 1) * (y + ↑0) / ((y + 2 * ↑0) * (y + 2 * ↑0 + 1)) * (jac y (0 + 1) i * ((↑i - ↑(0 + 1)) * (y + ↑(0 + 1) + ↑i) / ((↑i + 1) * (y + ↑i))) * s ^ (i + 1)) + (1 - (↑0 + 1) * (y + ↑0) / ((y + 2 * ↑0) * (y + 2 * ↑0 + 1)) - 0) * (jac y 0 i * ((↑i - ↑0) * (y + ↑0 + ↑i) / ((↑i + 1) * (y + ↑i))) * s ^ (i + 1)) + 0
  · rw [jac_step hy 0]; push_cast; field_simp; /-> ⊢ s * (↑i - 0 - 1) * jac y 1 i * (y + ↑i) * s ^ i * (y + 0 * 2) * (y + 0 * 2 + 1) * (↑i + 1) = jac y 1 i * s ^ (i + 1) * ((y + ↑i + 0) * (0 + 1) * (y + 0) * (↑i - 1) * (y + 1 + ↑i) + (↑i - 0) * (↑i - 0 - 1) * ((y + 0 * 2) * (y + 0 * 2 + 1) - (0 + 1) * (y + 0) - 0 * (y + 0 * 2) * (y + 0 * 2 + 1)) * (y + 0 + ↑i)) + 0 * (y + ↑i) * (y + ↑i + 0) * (y + 0 * 2) * (y + 0 * 2 + 1) * (↑i + 1) -/ ring
  --> i : ℕ;  x✝ : i ∈ range n;  hq : q + 1 + 1 < n + 1  ⊢ (long)
  · rw [jac_step hy q, jac_step hy (q + 1)]; push_cast; field_simp; ring
  --> hq : 0 + 1 < n + 1
  --> ⊢ s * 0 = (↑0 + 1) * (y + ↑0) / ((y + 2 * ↑0) * (y + 2 * ↑0 + 1)) * (jac y (0 + 1) 0 * s ^ 0) + (1 - (↑0 + 1) * (y + ↑0) / ((y + 2 * ↑0) * (y + 2 * ↑0 + 1)) - 0) * (jac y 0 0 * s ^ 0) + 0
  · rw [jac_step hy 0]; push_cast; field_simp; /-> ⊢ s * 0 * (y + 0 * 2) * (y + 0 * 2 + 1) * (y + 0 + 0) = jac y 1 0 * ((0 + 1) * (y + 0) * (y + 0 + 0) + ((y + 0 * 2) * (y + 0 * 2 + 1) - (0 + 1) * (y + 0) - 0 * (y + 0 * 2) * (y + 0 * 2 + 1)) * (0 * (1 - 1) - 1)) + 0 * (y + 0 * 2) * (y + 0 * 2 + 1) * (y + 0 + 0) -/ ring
  --> hq : q + 1 + 1 < n + 1
  --> ⊢ s * 0 = (↑(q + 1) + 1) * (y + ↑(q + 1)) / ((y + 2 * ↑(q + 1)) * (y + 2 * ↑(q + 1) + 1)) * (jac y (q + 1 + 1) 0 * s ^ 0) + (1 - (↑(q + 1) + 1) * (y + ↑(q + 1)) / ((y + 2 * ↑(q + 1)) * (y + 2 * ↑(q + 1) + 1)) - (↑q + 1) * (y + ↑q) / ((y + 2 * ↑q + 2) * (y + 2 * ↑q + 1))) * (jac y (q + 1) 0 * s ^ 0) + (↑q + 1) * (y + ↑q) / ((y + 2 * ↑q + 2) * (y + 2 * ↑q + 1)) * (jac y q 0 * s ^ 0)
  · rw [jac_step hy q, jac_step hy (q + 1)]; push_cast; field_simp; ring

lemma jacobi_times {q} (hq : q + 1 < n) (s) : ∑ p ∈ range n, times y p q * jacobi n y s p = s * jacobi n y s q := by
  have this (p) : times y p q = (if p = q + 1 then up y q else 0) + (if p = q then 1 - up y q - down y q else 0) +
      if p = q - 1 then down y q else 0 := by
    have d0 : down y 0 = 0 := rfl
    unfold times; /-> ⊢ (if p = q + 1 then up y q else if p = q then 1 - up y q - down y q else if p + 1 = q then down y q else 0) = … -/ grind
  simp [this, add_mul, sum_add_distrib, jacobi_three hy hq, hq, (by omega : q < n), (by omega : q - 1 < n)]

lemma orth_jac (hx : ∀ i : ℕ, x i = y / 2 + i) : Orth n x (jac y) := by
  refine .of (fun i => by cases i; ring; simp [jac_zero]) (fun p i _ => by rw [jac_step hy p]; simp only [hx]; push_cast; field_simp; ring) fun p hp => ?_
  --> p : ℕ;  hp : p < n  ⊢ ∑ i ∈ range n, jac y p i = 1
  suffices jacobi n y 1 p = 1 by simpa [jacobi] using this
  induction p using Nat.strong_induction_on with | _ p ih =>
  --> ih : ∀ m < p, m < n → jacobi n y 1 m = 1
  rcases p with _ | p
  --> ih : ∀ m < 0, m < n → jacobi n y 1 m = 1;  hp : 0 < n  ⊢ jacobi n y 1 0 = 1
  · rw [jacobi, sum_eq_single_of_mem 0 (mem_range.2 hp) fun i _ h => by simp [jac_zero (Nat.pos_of_ne_zero h)]]; /-> ⊢ jac y 0 0 * 1 ^ 0 = 1 -/ simp [jac]
  --> ih : ∀ m < p + 1, m < n → jacobi n y 1 m = 1;  hp : p + 1 < n  ⊢ jacobi n y 1 (p + 1) = 1
  · have := jacobi_three hy hp 1
    --> this : 1 * jacobi n y 1 p = up y p * jacobi n y 1 (p + 1) + (1 - up y p - down y p) * jacobi n y 1 p + down y p * jacobi n y 1 (p - 1)
    rw [ih p (by omega) (by omega), ih (p - 1) (by omega) (by omega)] at this
    --> this : 1 * 1 = up y p * jacobi n y 1 (p + 1) + (1 - up y p - down y p) * 1 + down y p * 1
    exact mul_left_cancel₀ (a := up y p) (by unfold up; positivity) (by linarith)
end

def slopeT (p q : ℕ) : ℝ := if p < q ∧ (p + q) % 2 = 1 then 4 * p + 2 else 0
/-- The `d`-th derivative of a Legendre polynomial on `[0, 1]`. -/
def pol (n d : ℕ) (θ : ℝ) (q : ℕ) : ℝ := (Polynomial.derivative^[d] (∑ i ∈ range n, Polynomial.monomial i (jac 1 q i))).eval θ

lemma pol_zero : pol n 0 = jacobi n 1 := by ext; /-> x✝¹ : ℝ  ⊢ pol n 0 x✝¹ x✝ = jacobi n 1 x✝¹ x✝ -/ simp [pol, jacobi, Polynomial.eval_finsetSum]
lemma pol_deriv {d θ q} : HasDerivAt (pol n d · q) (pol n (d + 1) θ q) θ := by
  simp only [pol, Function.iterate_succ_apply']; /-> ⊢ HasDerivAt (fun x => Polynomial.eval x ((⇑Polynomial.derivative)^[d] (∑ i ∈ range n, (Polynomial.monomial i) (jac 1 q i)))) (Polynomial.eval θ (Polynomial.derivative ((⇑Polynomial.derivative)^[d] (∑ i ∈ range n, (Polynomial.monomial i) (jac 1 q i))))) θ -/ exact Polynomial.hasDerivAt _ _
lemma pol_at_zero {q} (h : 0 < n) : pol n 0 0 q = (-1) ^ q := by
  rw [pol_zero, jacobi, sum_eq_single_of_mem 0 (mem_range.2 h) fun i _ h => by simp [h], jac,
    prod_congr rfl (g := fun _ => -1) fun l _ => by field_simp; ring]; /-> ⊢ ((∏ x ∈ range q, -1) * ∏ r ∈ range 0, (↑r - ↑q) * (1 + ↑q + ↑r) / ((↑r + 1) * (1 + ↑r))) * 0 ^ 0 = (-1) ^ q -/ simp

lemma pol_slope {d θ q} (hq : q < n) : ∑ p ∈ range n, slopeT p q * pol n d θ p = pol n (d + 1) θ q := by
  have key (i) : jac 1 q (i + 1) * (i + 1) = ∑ p ∈ range n, slopeT p q * jac 1 p i := by
    induction q using Nat.twoStepInduction with
    --> hq : 0 < n  ⊢ jac 1 0 (i + 1) * (↑i + 1) = ∑ p ∈ range n, slopeT p 0 * jac 1 p i
    | zero => simp [slopeT, jac_zero]
    | one =>
      --> hq : 1 < n  ⊢ jac 1 1 (i + 1) * (↑i + 1) = ∑ p ∈ range n, slopeT p 1 * jac 1 p i
      rw [sum_eq_single_of_mem 0 (mem_range.2 (by omega)) fun p _ h => by simp [slopeT, h], jac_succ, jac_step one_pos 0]
      --> ⊢ jac 1 1 i * ((↑i - ↑1) * (1 + ↑1 + ↑i) / ((↑i + 1) * (1 + ↑i))) * (↑i + 1) = slopeT 0 1 * ((↑i - ↑0 - 1) * jac 1 (0 + 1) i / (1 + ↑i + ↑0))
      simp [slopeT]; field_simp
      --> ⊢ jac 1 1 i * (↑i - 1) * (1 + 1 + ↑i) = jac 1 1 i * (↑i - 1) * 2
      rcases i with _ | _ | i <;> simp [jac_zero]; /-> ⊢ 1 + 1 = 2 ∨ jac 1 1 0 = 0 -/ norm_num
    | more q ih _ =>
      --> ih : q < n → jac 1 q (i + 1) * (↑i + 1) = ∑ p ∈ range n, slopeT p q * jac 1 p i
      --> a✝ : q + 1 < n → jac 1 (q + 1) (i + 1) * (↑i + 1) = ∑ p ∈ range n, slopeT p (q + 1) * jac 1 p i
      --> hq : q + 2 < n  ⊢ jac 1 (q + 2) (i + 1) * (↑i + 1) = ∑ p ∈ range n, slopeT p (q + 2) * jac 1 p i
      have this (p) : slopeT p (q + 2) = slopeT p q + if p = q + 1 then 4 * (p:ℝ) + 2 else 0 := by
        unfold slopeT; /-> ⊢ (if p < q + 2 ∧ (p + (q + 2)) % 2 = 1 then 4 * ↑p + 2 else 0) = (if p < q ∧ (p + q) % 2 = 1 then 4 * ↑p + 2 else 0) + if p = q + 1 then 4 * ↑p + 2 else 0 -/ split_ifs <;> first | omega | simp
      simp only [this, add_mul (slopeT _ _), sum_add_distrib, ← ih (by omega), ite_mul, zero_mul, sum_ite_eq', mem_range, (by omega : q + 1 < n), if_true, jac_succ]
      --> ⊢ jac 1 (q + 2) i * ((↑i - ↑(q + 2)) * (1 + ↑(q + 2) + ↑i) / ((↑i + 1) * (1 + ↑i))) * (↑i + 1) = jac 1 q i * ((↑i - ↑q) * (1 + ↑q + ↑i) / ((↑i + 1) * (1 + ↑i))) * (↑i + 1) + (4 * ↑(q + 1) + 2) * jac 1 (q + 1) i
      rw [jac_step one_pos q, jac_step one_pos (q + 1)]; push_cast; field_simp; /-> ⊢ jac 1 (q + 2) i * (↑i - (↑q + 2)) * (1 + (↑q + 2) + ↑i) * (1 + ↑i + (↑q + 1)) * (1 + ↑i + ↑q) = jac 1 (q + 2) i * (↑i - (↑q + 1) - 1) * ((↑i - ↑q) * (↑i - ↑q - 1) * (1 + ↑q + ↑i) + (1 + ↑i) * (1 + ↑i + ↑q) * ((↑q + 1) * 4 + 2)) -/ ring
  have co {q} (hq : q < n) (k) : (∑ i ∈ range n, Polynomial.monomial i (jac 1 q i)).coeff k = jac 1 q k := by
    simp [Polynomial.coeff_monomial]; /-> ⊢ n ≤ k → 0 = jac 1 q k -/ exact fun h => (jac_zero (by omega)).symm
  have : Polynomial.derivative (∑ i ∈ range n, Polynomial.monomial i (jac 1 q i)) =
      ∑ p ∈ range n, slopeT p q • ∑ i ∈ range n, Polynomial.monomial i (jac 1 p i) := by
    ext i; rw [Polynomial.coeff_derivative, co hq, key, Polynomial.finsetSum_coeff]
    --> i : ℕ
    --> ⊢ ∑ p ∈ range n, slopeT p q * jac 1 p i = ∑ b ∈ range n, (slopeT b q • ∑ i ∈ range n, (Polynomial.monomial i) (jac 1 b i)).coeff i
    exact sum_congr rfl fun p hp => by rw [Polynomial.coeff_smul, co (mem_range.1 hp)]; /-> p : ℕ;  hp : p ∈ range n  ⊢ slopeT p q * jac 1 p i = slopeT p q • jac 1 p i -/ rfl
  rw [pol, Function.iterate_succ_apply, this, Polynomial.iterate_derivative_sum, Polynomial.eval_finsetSum]
  --> ⊢ … = ∑ i ∈ range n, Polynomial.eval θ ((⇑Polynomial.derivative)^[d] (slopeT i q • ∑ i_1 ∈ range n, (Polynomial.monomial i_1) (jac 1 i i_1)))
  simp only [Polynomial.iterate_derivative_smul, Polynomial.eval_smul]; /-> ⊢ … = ∑ x ∈ range n, slopeT x q • Polynomial.eval θ ((⇑Polynomial.derivative)^[d] (∑ i ∈ range n, (Polynomial.monomial i) (jac 1 x i))) -/ rfl

lemma sum_window {f : ℕ → ℝ} (s w : ℕ) (h : ∀ q < n, ¬(s ≤ q ∧ q < s + w) → f q = 0) :
    ∑ r ∈ range (min w (n - s)), f (s + r) = ∑ q ∈ range n, f q := by
  rw [show min w (n - s) = min (s + w) n - s by omega, ← sum_Ico_eq_sum_range]
  --> ⊢ ∑ k ∈ Ico s (min (s + w) n), f k = ∑ q ∈ range n, f q
  exact sum_subset (fun i hi => by simp at hi ⊢; omega) fun i hi o => h i (mem_range.1 hi) (by simp at hi o; /-> i : ℕ;  hi : i < n;  o : s ≤ i → i < s + w → n ≤ i  ⊢ ¬(s ≤ i ∧ i < s + w) -/ omega)

lemma transpose {M : ℕ → ℕ → ℝ} {g g' : ℕ → ℝ} (c : ℕ → ℝ) (h : ∀ q < n, c q ≠ 0 → ∑ p ∈ range n, M p q * g p = g' q) :
    ∑ p ∈ range n, (∑ q ∈ range n, M p q * c q) * g p = ∑ q ∈ range n, c q * g' q := by
  simp only [sum_mul]; rw [sum_comm]; refine sum_congr rfl fun q hq => ?_
  --> q : ℕ;  hq : q ∈ range n  ⊢ ∑ x ∈ range n, M x q * c q * g x = c q * g' q
  by_cases z : c q = 0
  --> z : c q = 0
  · simp [z]
  --> z : ¬c q = 0
  · rw [← h q (mem_range.1 hq) z, mul_sum]; /-> ⊢ ∑ x ∈ range n, M x q * c q * g x = ∑ i ∈ range n, c q * (M i q * g i) -/ exact sum_congr rfl fun _ _ => by ring

/-! ## Tensor products -/

abbrev Arr := ℕ → ℕ → ℕ → ℝ
def EV (n m : ℕ) (f g h : ℕ → ℝ) (c : Arr) : ℝ := ∑ k ∈ range m, ∑ j ∈ range m, ∑ i ∈ range n, c i j k * (f i * g j * h k)

section
variable {m : ℕ} {f g h : ℕ → ℝ} {c c' : Arr}
lemma EV_add : EV n m f g h (fun i j k => c i j k + c' i j k) = EV n m f g h c + EV n m f g h c' := by simp [EV, add_mul, sum_add_distrib]
lemma EV_sub : EV n m f g h (fun i j k => c i j k - c' i j k) = EV n m f g h c - EV n m f g h c' := by simp [EV, sub_mul]
lemma EV_mul (z : ℝ) : EV n m f g h (fun i j k => z * c i j k) = z * EV n m f g h c := by simp [EV, mul_sum, mul_assoc]
lemma EV_ite (P) [Decidable P] : EV n m f g h (fun i j k => if P then c i j k else 0) = if P then EV n m f g h c else 0 := by
  split_ifs <;> simp [EV]
lemma EV_I {f'} (z : ℝ) (e : ∀ j < m, ∀ k < m, ∑ i ∈ range n, c i j k * f i = z * ∑ i ∈ range n, c' i j k * f' i) :
    EV n m f g h c = z * EV n m f' g h c' := by
  simp only [EV, mul_sum (range m)]
  --> ⊢ ∑ k ∈ range m, ∑ j ∈ range m, ∑ i ∈ range n, c i j k * (f i * g j * h k) = ∑ x ∈ range m, ∑ i ∈ range m, z * ∑ i_1 ∈ range n, c' i_1 i x * (f' i_1 * g i * h x)
  refine sum_congr rfl fun k hk => sum_congr rfl fun j hj => ?_
  --> k : ℕ;  hk : k ∈ range m;  j : ℕ;  hj : j ∈ range m
  --> ⊢ ∑ i ∈ range n, c i j k * (f i * g j * h k) = z * ∑ i ∈ range n, c' i j k * (f' i * g j * h k)
  simp only [← mul_assoc, ← sum_mul, e j (mem_range.1 hj) k (mem_range.1 hk)]
lemma EV_J {g'} (z : ℝ) (e : ∀ i < n, ∀ k < m, ∑ j ∈ range m, c i j k * g j = z * ∑ j ∈ range m, c' i j k * g' j) :
    EV n m f g h c = z * EV n m f g' h c' := by
  have this (g c) : EV n m f g h c = ∑ k ∈ range m, ∑ i ∈ range n, (∑ j ∈ range m, c i j k * g j) * (f i * h k) := by
    refine sum_congr rfl fun k _ => sum_comm.trans ?_
    --> k : ℕ;  x✝ : k ∈ range m  ⊢ ∑ y ∈ range n, ∑ x ∈ range m, c y x k * (f y * g x * h k) = …
    simp only [sum_mul]; /-> ⊢ … = ∑ x ∈ range n, ∑ i ∈ range m, c x i k * g i * (f x * h k) -/ exact sum_congr rfl fun _ _ => sum_congr rfl fun _ _ => by ring
  rw [this, this, mul_sum]; refine sum_congr rfl fun k hk => ?_
  --> k : ℕ;  hk : k ∈ range m
  --> ⊢ ∑ i ∈ range n, (∑ j ∈ range m, c i j k * g j) * (f i * h k) = z * ∑ i ∈ range n, (∑ j ∈ range m, c' i j k * g' j) * (f i * h k)
  rw [mul_sum]; /-> ⊢ … = ∑ i ∈ range n, z * ((∑ j ∈ range m, c' i j k * g' j) * (f i * h k)) -/ exact sum_congr rfl fun i hi => by rw [e i (mem_range.1 hi) k (mem_range.1 hk), mul_assoc]
lemma EV_K {h'} (z : ℝ) (e : ∀ i j, ∑ k ∈ range m, c i j k * h k = z * ∑ k ∈ range m, c' i j k * h' k) :
    EV n m f g h c = z * EV n m f g h' c' := by
  have this (h c) : EV n m f g h c = ∑ j ∈ range m, ∑ i ∈ range n, (∑ k ∈ range m, c i j k * h k) * (f i * g j) := by
    rw [EV, ← sum_comm_cycle]; simp only [sum_mul]
    --> ⊢ ∑ x ∈ range m, ∑ y ∈ range n, ∑ z ∈ range m, c y x z * (f y * g x * h z) = ∑ x ∈ range m, ∑ x_1 ∈ range n, ∑ i ∈ range m, c x_1 x i * h i * (f x_1 * g x)
    exact sum_congr rfl fun _ _ => sum_congr rfl fun _ _ => sum_congr rfl fun _ _ => by ring
  simp only [this, e, mul_assoc z, ← mul_sum _ _ z]
end

/-- `f` is integrable on the cube, with the integral `v`. -/
def HasI (f : V → ℝ) (v : ℝ) : Prop := Integrable f (volume.restrict cube) ∧ ∫ x in cube, f x = v

section
variable {f g : V → ℝ} {v w : ℝ}
lemma HasI.add (h : HasI f v) (h' : HasI g w) : HasI (fun x => f x + g x) (v + w) := ⟨h.1.add h'.1, by rw [integral_add h.1 h'.1, h.2, h'.2]⟩
lemma HasI.mul (h : HasI f v) (z : ℝ) : HasI (fun x => z * f x) (z * v) := ⟨h.1.const_mul z, by rw [integral_const_mul, h.2]⟩
lemma HasI.congr (h : HasI f v) (e : ∀ x ∈ cube, f x = g x) (e' : v = w) : HasI g w :=
  ⟨IntegrableOn.congr_fun h.1 e meas_cube, by rw [← setIntegral_congr_fun meas_cube e, h.2, e']⟩
lemma HasI.le (h : HasI f v) (h' : HasI g w) (e : ∀ x ∈ cube, f x ≤ g x) : v ≤ w := h.2 ▸ h'.2 ▸ setIntegral_mono_on h.1 h'.1 meas_cube e
lemma HasI.sum {ι} {S : Finset ι} {f : ι → V → ℝ} {v : ι → ℝ} (h : ∀ i ∈ S, HasI (f i) (v i)) : HasI (fun x => ∑ i ∈ S, f i x) (∑ i ∈ S, v i) :=
  ⟨integrable_finsetSum _ fun i hi => (h i hi).1, (integral_finsetSum _ fun i hi => (h i hi).1).trans (sum_congr rfl fun i hi => (h i hi).2)⟩
end

lemma parseval {m e : ℕ} {f g h : ℝ → ℕ → ℝ} {M} {G H : ℕ → ℝ} (hf : Pair n e f M) (hg : Pair m 1 g fun p q => if p = q then G p else 0)
    (hh : Pair m 0 h fun p q => if p = q then H p else 0) (c c' : Arr) :
    HasI (fun x => x 0 ^ e * x 1 * (EV n m (f (x 0)) (g (x 1)) (h (x 2)) c * EV n m (f (x 0)) (g (x 1)) (h (x 2)) c'))
      (∑ k ∈ range m, ∑ j ∈ range m, G j * H k * ∑ i ∈ range n, ∑ q ∈ range n, M i q * (c i j k * c' q j k)) := by
  let S := range m ×ˢ range m ×ˢ range n
  have key (I) (hI : I ∈ S) (J) (hJ : J ∈ S) : HasI (fun x => x 0 ^ e * (f (x 0) I.2.2 * f (x 0) J.2.2) *
      (x 1 ^ 1 * (g (x 1) I.2.1 * g (x 1) J.2.1)) * (x 2 ^ 0 * (h (x 2) I.1 * h (x 2) J.1)))
      (M I.2.2 J.2.2 * (if I.2.1 = J.2.1 then G I.2.1 else 0) * if I.1 = J.1 then H I.1 else 0) := by
    simp only [S, mem_product, mem_range] at hI hJ
    --> hI : I.1 < m ∧ I.2.1 < m ∧ I.2.2 < n;  hJ : J.1 < m ∧ J.2.1 < m ∧ J.2.2 < n
    have a := hf _ hI.2.2 _ hJ.2.2; have b := hg _ hI.2.1 _ hJ.2.1; have c := hh _ hI.1 _ hJ.1
    --> a : IntervalIntegrable (fun a => a ^ e * (f a I.2.2 * f a J.2.2)) volume 0 1 ∧ ∫ (a : ℝ) in 0..1, a ^ e * (f a I.2.2 * f a J.2.2) = M I.2.2 J.2.2
    --> b : IntervalIntegrable (fun a => a ^ 1 * (g a I.2.1 * g a J.2.1)) volume 0 1 ∧ ∫ (a : ℝ) in 0..1, a ^ 1 * (g a I.2.1 * g a J.2.1) = (fun p q => if p = q then G p else 0) I.2.1 J.2.1
    --> c : IntervalIntegrable (fun a => a ^ 0 * (h a I.1 * h a J.1)) volume 0 1 ∧ ∫ (a : ℝ) in 0..1, a ^ 0 * (h a I.1 * h a J.1) = (fun p q => if p = q then H p else 0) I.1 J.1
    exact ⟨int_prod a.1 b.1 c.1, (I3_prod (fun a => a ^ e * (f a I.2.2 * f a J.2.2)) (fun a => a ^ 1 * (g a I.2.1 * g a J.2.1))
      fun a => a ^ 0 * (h a I.1 * h a J.1)).trans (by rw [a.2, b.2, c.2])⟩
  refine (HasI.sum fun I hI => HasI.sum fun J hJ => (key I hI J hJ).mul (c I.2.2 I.2.1 I.1 * c' J.2.2 J.2.1 J.1)).congr (fun x _ => ?_) ?_
  --> x : V;  x✝ : x ∈ cube
  --> ⊢ ∑ i ∈ S, ∑ i_1 ∈ S, c i.2.2 i.2.1 i.1 * c' i_1.2.2 i_1.2.1 i_1.1 * (x 0 ^ e * (f (x 0) i.2.2 * f (x 0) i_1.2.2) * (x 1 ^ 1 * (g (x 1) i.2.1 * g (x 1) i_1.2.1)) * (x 2 ^ 0 * (h (x 2) i.1 * h (x 2) i_1.1))) = …
  · have this (f g h c) : EV n m f g h c = ∑ I ∈ S, c I.2.2 I.2.1 I.1 * (f I.2.2 * g I.2.1 * h I.1) := by simp only [EV, S, sum_product]
    rw [this, this, sum_mul_sum]; simp only [mul_sum]
    --> ⊢ … = ∑ x_1 ∈ S, ∑ i ∈ S, x 0 ^ e * x 1 * (c x_1.2.2 x_1.2.1 x_1.1 * (f (x 0) x_1.2.2 * g (x 1) x_1.2.1 * h (x 2) x_1.1) * (c' i.2.2 i.2.1 i.1 * (f (x 0) i.2.2 * g (x 1) i.2.1 * h (x 2) i.1)))
    exact sum_congr rfl fun _ _ => sum_congr rfl fun _ _ => by ring
  --> ⊢ ∑ i ∈ S, ∑ i_1 ∈ S, c i.2.2 i.2.1 i.1 * c' i_1.2.2 i_1.2.1 i_1.1 * ((M i.2.2 i_1.2.2 * if i.2.1 = i_1.2.1 then G i.2.1 else 0) * if i.1 = i_1.1 then H i.1 else 0) = ∑ k ∈ range m, …
  · simp only [S, sum_product]
    --> ⊢ ∑ x ∈ range m, ∑ x_1 ∈ range m, ∑ x_2 ∈ range n, ∑ x_3 ∈ range m, ∑ x_4 ∈ range m, ∑ x_5 ∈ range n, c x_2 x_1 x * c' x_5 x_4 x_3 * ((M x_2 x_5 * if x_1 = x_4 then G x_1 else 0) * if x = x_3 then H x else 0) = …
    refine sum_congr rfl fun k hk => sum_congr rfl fun j hj => ?_
    --> k : ℕ;  hk : k ∈ range m;  j : ℕ;  hj : j ∈ range m
    --> ⊢ ∑ x ∈ range n, ∑ x_1 ∈ range m, ∑ x_2 ∈ range m, ∑ x_3 ∈ range n, c x j k * c' x_3 x_2 x_1 * ((M x x_3 * if j = x_2 then G j else 0) * if k = x_1 then H k else 0) = …
    rw [mul_sum]; refine sum_congr rfl fun i _ => ?_
    --> i : ℕ;  x✝ : i ∈ range n
    --> ⊢ ∑ x ∈ range m, ∑ x_1 ∈ range m, ∑ x_2 ∈ range n, c i j k * c' x_2 x_1 x * ((M i x_2 * if j = x_1 then G j else 0) * if k = x then H k else 0) = G j * H k * …
    rw [sum_eq_single_of_mem k hk fun _ _ h => by simp [h.symm], sum_eq_single_of_mem j hj fun _ _ h => by simp [h.symm], mul_sum]
    --> ⊢ ∑ x ∈ range n, c i j k * c' x j k * ((M i x * if j = j then G j else 0) * if k = k then H k else 0) = ∑ i_1 ∈ range n, G j * H k * (M i i_1 * (c i j k * c' i_1 j k))
    exact sum_congr rfl fun _ _ => by simp only [if_true]; /-> x✝ : x✝¹ ∈ range n  ⊢ c i j k * c' x✝¹ j k * (M i x✝¹ * G j * H k) = G j * H k * (M i x✝¹ * (c i j k * c' x✝¹ j k)) -/ ring

lemma Pair.half {k f M} (h : Pair n k f M) (c : ℕ → ℝ) (L : ℕ) : ∑ i ∈ range n, ∑ q ∈ range n, M i q * (c i * c q) =
    ∑ i ∈ range n, if L ≤ i ∧ c i = 0 then 0 else c i * (M i i * c i + 2 * ∑ q ∈ range i, M i q * c q) := by
  have s : ∀ p < n, ∀ q < n, M p q = M q p := fun p hp q hq => by simp only [← (h p hp q hq).2, ← (h q hq p hp).2, mul_comm (f _ p)]
  clear h
  induction n with
  --> s : ∀ p < 0, ∀ q < 0, M p q = M q p
  --> ⊢ ∑ i ∈ range 0, ∑ q ∈ range 0, M i q * (c i * c q) = ∑ i ∈ range 0, …
  | zero => rfl
  | succ n ih =>
    --> ih : (∀ p < n, ∀ q < n, M p q = M q p) → ∑ i ∈ range n, ∑ q ∈ range n, M i q * (c i * c q) = ∑ i ∈ range n, if L ≤ i ∧ c i = 0 then 0 else c i * (M i i * c i + 2 * ∑ q ∈ range i, M i q * c q)
    --> s : ∀ p < n + 1, ∀ q < n + 1, M p q = M q p
    --> ⊢ ∑ i ∈ range (n + 1), ∑ q ∈ range (n + 1), M i q * (c i * c q) = ∑ i ∈ range (n + 1), …
    simp only [sum_range_succ, sum_add_distrib, ih fun p _ q _ => s p (by omega) q (by omega)]
    --> ⊢ (∑ i ∈ range n, …) + ∑ q ∈ range n, M n q * (c n * c q) + (∑ x ∈ range n, M x n * (c x * c n) + M n n * (c n * c n)) = (∑ i ∈ range n, if L ≤ i ∧ c i = 0 then 0 else c i * (M i i * c i + 2 * ∑ q ∈ range i, M i q * c q)) + if L ≤ n ∧ c n = 0 then 0 else c n * (M n n * c n + 2 * ∑ q ∈ range n, M n q * c q)
    rw [sum_congr rfl (f := fun p => M p n * (c p * c n)) (g := fun q => M n q * (c n * c q))
      fun p hp => by rw [s p (by simp at hp; omega) n (by omega), mul_comm (c p)]]
    --> ⊢ … + (∑ q ∈ range n, M n q * (c n * c q) + M n n * (c n * c n)) = …
    simp only [mul_left_comm _ (c n), ← mul_sum]
    --> ⊢ … + c n * ∑ i ∈ range n, M n i * c i + (c n * ∑ i ∈ range n, M n i * c i + c n * (M n n * c n)) = …
    split_ifs with z
    --> z : L ≤ n ∧ c n = 0
    --> ⊢ (∑ i ∈ range n, if L ≤ i ∧ c i = 0 then 0 else c i * (M i i * c i + 2 * ∑ q ∈ range i, M i q * c q)) + c n * ∑ i ∈ range n, M n i * c i + (c n * ∑ i ∈ range n, M n i * c i + c n * (M n n * c n)) = (∑ i ∈ range n, if L ≤ i ∧ c i = 0 then 0 else c i * (M i i * c i + 2 * ∑ q ∈ range i, M i q * c q)) + 0
    · simp [z.2]
    --> z : ¬(L ≤ n ∧ c n = 0)
    --> ⊢ (∑ i ∈ range n, if L ≤ i ∧ c i = 0 then 0 else c i * (M i i * c i + 2 * ∑ q ∈ range i, M i q * c q)) + c n * ∑ i ∈ range n, M n i * c i + (c n * ∑ i ∈ range n, M n i * c i + c n * (M n n * c n)) = (∑ i ∈ range n, if L ≤ i ∧ c i = 0 then 0 else c i * (M i i * c i + 2 * ∑ q ∈ range i, M i q * c q)) + c n * (M n n * c n + 2 * ∑ q ∈ range n, M n q * c q)
    · ring

end Dot
end

/-! ## The bounds of Lehmann-Goerisch and of Rayleigh-Ritz -/
noncomputable section
namespace Dot
open Finset

def onPatch (t : ℕ) (F : V → ℝ) : ℝ := ∫ x in cube, x 0 ^ 2 * x 1 * F (patch t (duffy (x 0) (x 1) (x 2)))
/-- The square of the gradient, from the derivatives along the edges of a patch. -/
def gradSquare (w : V) (t : ℕ) (d0 d1 d2 : ℝ) : ℝ := w 0 * ((1 - 2 * t) * d0 + d1 + d2) ^ 2 + w 1 * d2 ^ 2 + w 2 * ((1 - 2 * t) * d0 - d1) ^ 2
def HasJet (u : V → ℝ) (t : ℕ) (U d0 d1 d2 : ℝ → ℝ → ℝ → ℝ) : Prop := ∀ a ∈ Set.Ioo 0 1, ∀ s ∈ Set.Ioo 0 1, ∀ θ ∈ Set.Ioo 0 1,
  u (patch t (duffy a s θ)) = U a s θ ∧ pd u 0 (patch t (duffy a s θ)) = (1 - 2 * t) * d0 a s θ + d1 a s θ + d2 a s θ ∧
    pd u 1 (patch t (duffy a s θ)) = -d2 a s θ ∧ pd u 2 (patch t (duffy a s θ)) = (1 - 2 * t) * d0 a s θ - d1 a s θ

variable {w : V} {ρ γ : ℝ}

/-- Goerisch's estimate on one patch. The flux `(F, G, H)` is the gradient minus the correction `(p, q, r)`. -/
lemma patch_flux (hw : ∀ k, 0 < w k) (w1 : w 1 = 4) (w2 : w 2 = 4) (hγ : 0 < γ) (g : ℝ) {u t} (ht : t < 2)
    {U d0 d1 d2 F G H F' G' H' : ℝ → ℝ → ℝ → ℝ} (jet : HasJet u t U d0 d1 d2)
    (dF : ∀ a s t, HasDerivAt (F · s t) (F' a s t) a) (dG : ∀ a s t, HasDerivAt (G a · t) (G' a s t) s)
    (dH : ∀ a s t, HasDerivAt (H a s ·) (H' a s t) t) {Dn D} (hD : HasI Dn D) {φ} (hφ : Adm φ) (z : ℝ)
    (hc : ∀ f ∈ [U, d0, d1, d2, F, G, H, F', G', H'], Continuous fun p : ℝ × ℝ × ℝ => f p.1 p.2.1 p.2.2)
    (F0 : ∀ x y, F 0 x y = 0) (G0 : ∀ x y, G x 0 y = 0) (G1 : t = 0 → ∀ x y, G x 1 y = 0) (H1 : ∀ x y, H x y 1 = 0)
    (rep : ∀ a s θ, 0 < a → 0 < s → ∃ p q r dv,
      let σ0 := (w 0 + 4) * d0 a s θ + (1 - 2 * t) * ((w 0 - 4) * d1 a s θ + w 0 * d2 a s θ)
      let σ1 := (1 - 2 * t) * (w 0 - 4) * d0 a s θ + (w 0 + 4) * d1 a s θ + w 0 * d2 a s θ
      let σ2 := (1 - 2 * t) * w 0 * d0 a s θ + w 0 * d1 a s θ + (w 0 + 4) * d2 a s θ
      F a s θ = a ^ 2 * s * (σ0 - p) ∧ G a s θ = a * s * (σ1 - s * σ0 - q) ∧ H a s θ = a * (σ2 - θ * σ1 - r) ∧
      F' a s θ + G' a s θ + H' a s θ = a ^ 2 * s * dv ∧
      Dn ![a, s, θ] = a ^ 2 * s * ((1 - g) ^ 2 * gradSquare w t (d0 a s θ) (d1 a s θ) (d2 a s θ)
        + 2 * g * (1 - g) * (p * (d0 a s θ + s * d1 a s θ + s * θ * d2 a s θ) + q * (d1 a s θ + θ * d2 a s θ) + r * d2 a s θ)
        + g ^ 2 * (3 * (1 / w 0 + 0.5)) * (p ^ 2 + q ^ 2 + r ^ 2) + (g * dv + ρ * U a s θ) ^ 2 / γ)) :
    2 * z * onPatch t (dens w ρ φ u) ≤ z ^ 2 * onPatch t (dens w (-γ) φ φ) + D
      + 2 * z * g * I2 fun x y => F 1 x y * φ (patch t (duffy 1 x y)) := by
  have sv : ContDiff ℝ 1 fun Y => φ (patch t Y) := hφ.1.comp (smooth_patch t)
  have gr := green sv F G H F' G' H' dF dG dH fun f h => hc f (.tail _ (.tail _ (.tail _ (.tail _ h))))
  simp only [List.forall_mem_cons] at hc
  obtain ⟨_, _, _, _, _, _, _, _, _, _, -⟩ := hc
  --> left✝⁹ : Continuous fun p => U p.1 p.2.1 p.2.2;  left✝⁸ : Continuous fun p => d0 p.1 p.2.1 p.2.2
  --> left✝⁷ : Continuous fun p => d1 p.1 p.2.1 p.2.2;  left✝⁶ : Continuous fun p => d2 p.1 p.2.1 p.2.2
  --> left✝⁵ : Continuous fun p => F p.1 p.2.1 p.2.2;  left✝⁴ : Continuous fun p => G p.1 p.2.1 p.2.2
  --> left✝³ : Continuous fun p => H p.1 p.2.1 p.2.2;  left✝² : Continuous fun p => F' p.1 p.2.1 p.2.2
  --> left✝¹ : Continuous fun p => G' p.1 p.2.1 p.2.2;  left✝ : Continuous fun p => H' p.1 p.2.1 p.2.2
  have z1 (x y) : G x 1 y * φ (patch t (duffy x 1 y)) = 0 := by
    interval_cases t
    --> ht : 0 < 2;  jet : HasJet u 0 U d0 d1 d2;  G1 : 0 = 0 → ∀ (x y : ℝ), G x 1 y = 0
    --> sv : ContDiff ℝ 1 fun Y => φ (patch 0 Y)  ⊢ G x 1 y * φ (patch 0 (duffy x 1 y)) = 0
    · rw [G1 rfl, zero_mul]
    --> ht : 1 < 2;  jet : HasJet u 1 U d0 d1 d2;  G1 : 1 = 0 → ∀ (x y : ℝ), G x 1 y = 0
    --> sv : ContDiff ℝ 1 fun Y => φ (patch 1 Y)  ⊢ G x 1 y * φ (patch 1 (duffy x 1 y)) = 0
    · rw [hφ.2 _ (.inl (by simp [patch, duffy]; ring)), mul_zero]
  have z2 (x y) : φ (patch t (duffy x y 0)) = 0 := hφ.2 _ (.inr (by simp [patch, duffy]))
  conv_rhs at gr => simp only [z1, z2, F0, G0, H1, zero_mul, mul_zero, I2_zero, sub_zero, add_zero]
  --> gr : (I3 fun a s t_1 => (F' a s t_1 + G' a s t_1 + H' a s t_1) * φ (patch t (duffy a s t_1)) + F a s t_1 * pd (fun Y => φ (patch t Y)) 0 (duffy a s t_1) + (s * F a s t_1 + a * G a s t_1) * pd (fun Y => φ (patch t Y)) 1 (duffy a s t_1) + (s * t_1 * F a s t_1 + a * t_1 * G a s t_1 + a * s * H a s t_1) * pd (fun Y => φ (patch t Y)) 2 (duffy a s t_1)) = I2 fun x y => F 1 x y * φ (patch t (duffy 1 x y))
  have := hφ.1.continuous; have := continuous_pd hφ.1; have := continuous_pd sv; have := continuous_dens hφ.1 hφ.1 w (-γ)
  --> this✝² : Continuous φ;  this✝¹ : ∀ (k : Fin 3), Continuous (pd φ k)
  --> this✝ : ∀ (k : Fin 3), Continuous (pd (fun Y => φ (patch t Y)) k)
  --> this : Continuous (dens w (-γ) φ φ)
  have has {f : V → ℝ} {v} (e : ∫ x in cube, f x = v) (h : Continuous f) : HasI f v := ⟨int_cube h, e⟩
  let b (a s θ : ℝ) (X : V) := w 0 * pd φ 0 X * ((1 - 2 * t) * d0 a s θ + d1 a s θ + d2 a s θ) + w 1 * pd φ 1 X * -d2 a s θ
    + w 2 * pd φ 2 X * ((1 - 2 * t) * d0 a s θ - d1 a s θ) - ρ * φ X * U a s θ
  have e : ∫ x in cube, x 0 ^ 2 * x 1 * b (x 0) (x 1) (x 2) (patch t (duffy (x 0) (x 1) (x 2))) = onPatch t (dens w ρ φ u) :=
    setIntegral_congr_fun meas_cube fun x hx => by
      --> x : V;  hx : x ∈ cube
      --> ⊢ x 0 ^ 2 * x 1 * b (x 0) (x 1) (x 2) (patch t (duffy (x 0) (x 1) (x 2))) = x 0 ^ 2 * x 1 * dens w ρ φ u (patch t (duffy (x 0) (x 1) (x 2)))
      simp only [b, dens, Fin.sum_univ_three, jet _ (hx 0 trivial) _ (hx 1 trivial) _ (hx 2 trivial)]
  refine ((has e (by simp only [b]; fun_prop)).mul _).le
    ((((has (onPatch.eq_1 t _).symm (by fun_prop)).mul _).add hD).add ((has gr (by fun_prop)).mul _)) fun x hx => ?_
  --> x : V;  hx : x ∈ cube  ⊢ (long)
  obtain ⟨a, s, θ, rfl⟩ : ∃ a s θ, x = ![a, s, θ] := ⟨x 0, x 1, x 2, by ext i; /-> i : Fin 3  ⊢ x i = ![x 0, x 1, x 2] i -/ fin_cases i <;> rfl⟩
  simp only [mem_cube, Matrix.cons_val] at hx ⊢
  --> hx : (0 < a ∧ a < 1) ∧ (0 < s ∧ s < 1) ∧ 0 < θ ∧ θ < 1  ⊢ (long)
  obtain ⟨⟨ha, -⟩, ⟨hs, hs1⟩, hθ, hθ1⟩ := hx
  --> ha : 0 < a;  hs : 0 < s;  hs1 : s < 1;  hθ : 0 < θ;  hθ1 : θ < 1  ⊢ (long)
  obtain ⟨p, q, r, dv, e1, e2, e3, e4, e5⟩ := rep a s θ ha hs
  --> p q r dv : ℝ
  --> e1 : F a s θ = a ^ 2 * s * ((w 0 + 4) * d0 a s θ + (1 - 2 * ↑t) * ((w 0 - 4) * d1 a s θ + w 0 * d2 a s θ) - p)
  --> e2 : G a s θ = a * s * ((1 - 2 * ↑t) * (w 0 - 4) * d0 a s θ + (w 0 + 4) * d1 a s θ + w 0 * d2 a s θ - s * ((w 0 + 4) * d0 a s θ + (1 - 2 * ↑t) * ((w 0 - 4) * d1 a s θ + w 0 * d2 a s θ)) - q)
  --> e3 : H a s θ = a * ((1 - 2 * ↑t) * w 0 * d0 a s θ + w 0 * d1 a s θ + (w 0 + 4) * d2 a s θ - θ * ((1 - 2 * ↑t) * (w 0 - 4) * d0 a s θ + (w 0 + 4) * d1 a s θ + w 0 * d2 a s θ) - r)
  --> e4 : F' a s θ + G' a s θ + H' a s θ = a ^ 2 * s * dv
  --> e5 : Dn ![a, s, θ] = a ^ 2 * s * ((1 - g) ^ 2 * gradSquare w t (d0 a s θ) (d1 a s θ) (d2 a s θ) + 2 * g * (1 - g) * (p * (d0 a s θ + s * d1 a s θ + s * θ * d2 a s θ) + q * (d1 a s θ + θ * d2 a s θ) + r * d2 a s θ) + g ^ 2 * (3 * (1 / w 0 + 0.5)) * (p ^ 2 + q ^ 2 + r ^ 2) + (g * dv + ρ * U a s θ) ^ 2 / γ)
  --> ⊢ (long)
  simp only [e1, e2, e3, e4, e5, b, gradSquare, pd_patch (hφ.1.differentiable one_ne_zero _), dens, Fin.sum_univ_three]
  generalize patch t (duffy a s θ) = X, d0 a s θ = d0, d1 a s θ = d1, d2 a s θ = d2, U a s θ = U
  --> jet : HasJet u t U✝ d0✝ d1✝ d2✝;  left✝⁹ : Continuous fun p => U✝ p.1 p.2.1 p.2.2
  --> left✝⁸ : Continuous fun p => d0✝ p.1 p.2.1 p.2.2;  left✝⁷ : Continuous fun p => d1✝ p.1 p.2.1 p.2.2
  --> left✝⁶ : Continuous fun p => d2✝ p.1 p.2.1 p.2.2
  --> e1 : F a s θ = a ^ 2 * s * ((w 0 + 4) * d0✝ a s θ + (1 - 2 * ↑t) * ((w 0 - 4) * d1✝ a s θ + w 0 * d2✝ a s θ) - p)
  --> e2 : G a s θ = a * s * ((1 - 2 * ↑t) * (w 0 - 4) * d0✝ a s θ + (w 0 + 4) * d1✝ a s θ + w 0 * d2✝ a s θ - s * ((w 0 + 4) * d0✝ a s θ + (1 - 2 * ↑t) * ((w 0 - 4) * d1✝ a s θ + w 0 * d2✝ a s θ)) - q)
  --> e3 : H a s θ = a * ((1 - 2 * ↑t) * w 0 * d0✝ a s θ + w 0 * d1✝ a s θ + (w 0 + 4) * d2✝ a s θ - θ * ((1 - 2 * ↑t) * (w 0 - 4) * d0✝ a s θ + (w 0 + 4) * d1✝ a s θ + w 0 * d2✝ a s θ) - r)
  --> e5 : Dn ![a, s, θ] = a ^ 2 * s * ((1 - g) ^ 2 * gradSquare w t (d0✝ a s θ) (d1✝ a s θ) (d2✝ a s θ) + 2 * g * (1 - g) * (p * (d0✝ a s θ + s * d1✝ a s θ + s * θ * d2✝ a s θ) + q * (d1✝ a s θ + θ * d2✝ a s θ) + r * d2✝ a s θ) + … + (g * dv + ρ * U✝ a s θ) ^ 2 / γ)
  --> X : V;  d0 d1 d2 U : ℝ  ⊢ (long)
  have ε1 : (1 - 2 * t : ℝ) = 1 ∨ (1 - 2 * t : ℝ) = -1 := by interval_cases t <;> norm_num
  generalize (1 - 2 * t : ℝ) = ε at ε1
  --> ε : ℝ;  ε1 : ε = 1 ∨ ε = -1  ⊢ (long)
  clear * - hw w1 w2 hγ ha hs hs1 hθ hθ1 ε1
  have young {w : ℝ} (h : 0 < w) (x y : ℝ) : 0 ≤ w * x ^ 2 - 2 * x * y + y ^ 2 / w := by
    convert (by positivity : 0 ≤ (w * x - y) ^ 2 / w) using 1; field_simp; /-> ⊢ w * x * (w * x - 2 * y) + y ^ 2 = (w * x - y) ^ 2 -/ ring
  have part (k) (d c1 c2 c3 : ℝ) (h : |c1| ≤ 1 ∧ |c2| ≤ 1 ∧ |c3| ≤ 1) : 0 ≤ w k * (z * pd φ k X - (1 - g) * d) ^ 2
      - 2 * (z * pd φ k X - (1 - g) * d) * (g * (c1 * p + c2 * q + c3 * r)) + g ^ 2 * (3 * (p ^ 2 + q ^ 2 + r ^ 2)) / w k := by
    refine (young (hw k) (z * pd φ k X - (1 - g) * d) (g * (c1 * p + c2 * q + c3 * r))).trans ?_
    --> ⊢ … + (g * (c1 * p + c2 * q + c3 * r)) ^ 2 / w k ≤ w k * (z * pd φ k X - (1 - g) * d) ^ 2 - 2 * (z * pd φ k X - (1 - g) * d) * (g * (c1 * p + c2 * q + c3 * r)) + …
    have := hw k; rw [mul_pow g]; gcongr
    --> this : 0 < w k  ⊢ (c1 * p + c2 * q + c3 * r) ^ 2 ≤ 3 * (p ^ 2 + q ^ 2 + r ^ 2)
    simp only [← sq_le_one_iff_abs_le_one] at h
    --> h : c1 ^ 2 ≤ 1 ∧ c2 ^ 2 ≤ 1 ∧ c3 ^ 2 ≤ 1
    linarith [sq_nonneg (c1 * p - c2 * q), sq_nonneg (c1 * p - c3 * r), sq_nonneg (c2 * q - c3 * r),
      mul_le_mul_of_nonneg_right h.1 (sq_nonneg p), mul_le_mul_of_nonneg_right h.2.1 (sq_nonneg q), mul_le_mul_of_nonneg_right h.2.2 (sq_nonneg r)]
  have ε2 : -1 ≤ ε ∧ ε ≤ 1 := by rcases ε1 with rfl | rfl <;> norm_num
  have p0 := part 0 (ε * d0 + d1 + d2) ((ε + s) / 2) (1 / 2) 0 (by simp only [abs_le]; /-> ⊢ (-1 ≤ (ε + s) / 2 ∧ (ε + s) / 2 ≤ 1) ∧ (-1 ≤ 1 / 2 ∧ 1 / 2 ≤ 1) ∧ -1 ≤ 0 ∧ 0 ≤ 1 -/ and_intros <;> linarith)
  --> p0 : 0 ≤ w 0 * (z * pd φ 0 X - (1 - g) * (ε * d0 + d1 + d2)) ^ 2 - 2 * (z * pd φ 0 X - (1 - g) * (ε * d0 + d1 + d2)) * (g * ((ε + s) / 2 * p + 1 / 2 * q + 0 * r)) + g ^ 2 * (3 * (p ^ 2 + q ^ 2 + r ^ 2)) / w 0
  --> ⊢ (long)
  have p1 := part 1 (-d2) (ε / 2 + (1 / 2 - θ) * s) (1 / 2 - θ) (-1) (by simp only [abs_le]; /-> ⊢ (-1 ≤ ε / 2 + (1 / 2 - θ) * s ∧ ε / 2 + (1 / 2 - θ) * s ≤ 1) ∧ (-1 ≤ 1 / 2 - θ ∧ 1 / 2 - θ ≤ 1) ∧ -1 ≤ -1 ∧ -1 ≤ 1 -/ and_intros <;> linarith [mul_pos hs hθ, mul_lt_of_lt_one_right hs hθ1])
  --> p1 : 0 ≤ w 1 * (z * pd φ 1 X - (1 - g) * -d2) ^ 2 - 2 * (z * pd φ 1 X - (1 - g) * -d2) * (g * ((ε / 2 + (1 / 2 - θ) * s) * p + (1 / 2 - θ) * q + -1 * r)) + g ^ 2 * (3 * (p ^ 2 + q ^ 2 + r ^ 2)) / w 1
  --> ⊢ (long)
  have p2 := part 2 (ε * d0 - d1) ((ε - s) / 2) (-1 / 2) 0 (by simp only [abs_le]; /-> ⊢ (-1 ≤ (ε - s) / 2 ∧ (ε - s) / 2 ≤ 1) ∧ (-1 ≤ -1 / 2 ∧ -1 / 2 ≤ 1) ∧ -1 ≤ 0 ∧ 0 ≤ 1 -/ and_intros <;> linarith)
  --> p2 : 0 ≤ w 2 * (z * pd φ 2 X - (1 - g) * (ε * d0 - d1)) ^ 2 - 2 * (z * pd φ 2 X - (1 - g) * (ε * d0 - d1)) * (g * ((ε - s) / 2 * p + -1 / 2 * q + 0 * r)) + g ^ 2 * (3 * (p ^ 2 + q ^ 2 + r ^ 2)) / w 2
  --> ⊢ (long)
  have all := mul_nonneg (by positivity : 0 ≤ a ^ 2 * s) (add_nonneg (add_nonneg (add_nonneg p0 p1) p2) (young hγ (-z * φ X) (g * dv + ρ * U)))
  rw [← sub_nonneg]; refine all.trans_eq ?_
  rw [w1, w2]; rcases ε1 with rfl | rfl <;> ring

theorem bounds (gap : Gap w ρ) (w12 : w 1 = w 2) {C u} (lip : Lip C u) (symm : ∀ g, u ∘ sym g = u) {M E D lo hi : ℝ}
    (hE : ∀ r, ∑ t ∈ range 2, onPatch t (dens w r u u) = E - r * M)
    (hD : ∀ φ, Adm φ → ∀ z : ℝ, 2 * z * ∑ t ∈ range 2, onPatch t (dens w ρ φ u) ≤ z ^ 2 * ∑ t ∈ range 2, onPatch t (dens w (-γ) φ φ) + D)
    (upper : E < hi * M) (below : lo ≤ ρ) (pos : 0 < ρ * M - E + D) (lower : (lo + γ) * D ≤ (ρ - lo) * (ρ * M - E)) :
    ClaimV w lo ∧ ¬ClaimV w hi := by
  have self (r) : B w r u u = (E - r * M) / 2 := by
    rw [← hE, ← one_div_mul_eq_div]
    --> ⊢ B w r u u = 1 / 2 * ∑ t ∈ range 2, onPatch t (dens w r u u)
    exact integral_patches (F := dens w r u u) ((lip.integrable (Φ := fun J => ∑ k, w k * J.2.2 k * J.2.2 k - r * J.2.1 * J.2.1)
      (by fun_prop)).mono_set (K_Pyr.trans Pyr_sub))
  refine ⟨claimV_of w12 fun φ hφ => ?_, fun c => by have := c.lip w12 lip symm; rw [self] at this; /-> c : ClaimV w hi;  this : 0 ≤ (E - hi * M) / 2  ⊢ False -/ linarith⟩
  --> φ : V → ℝ;  hφ : Adm φ  ⊢ 0 ≤ B w lo φ φ
  have c1 := hφ.1.continuous; have c2 := continuous_pd hφ.1
  --> c1 : Continuous φ;  c2 : ∀ (k : Fin 3), Continuous (pd φ k)
  have cs : B w ρ φ u ^ 2 ≤ B w (-γ) φ φ * (D / 2) := by
    refine sq_le_of_quadratic fun z => ?_
    --> z : ℝ  ⊢ 2 * z * B w ρ φ u ≤ z ^ 2 * B w (-γ) φ φ + D / 2
    rw [B, B, integral_patches (int_K (continuous_dens hφ.1 hφ.1 _ _)), integral_patches (F := dens w ρ φ u)
      ((lip.integrable (Φ := fun J => ∑ k, w k * pd φ k J.1 * J.2.2 k - ρ * φ J.1 * J.2.1) (by fun_prop)).mono_set (K_Pyr.trans Pyr_sub))]
    --> ⊢ 2 * z * (1 / 2 * ∑ t ∈ range 2, ∫ (x : V) in cube, x 0 ^ 2 * x 1 * dens w ρ φ u (patch t (duffy (x 0) (x 1) (x 2)))) ≤ z ^ 2 * (1 / 2 * ∑ t ∈ range 2, ∫ (x : V) in cube, x 0 ^ 2 * x 1 * dens w (-γ) φ φ (patch t (duffy (x 0) (x 1) (x 2)))) + D / 2
    have := hD φ hφ z
    --> this : 2 * z * ∑ t ∈ range 2, onPatch t (dens w ρ φ u) ≤ z ^ 2 * ∑ t ∈ range 2, onPatch t (dens w (-γ) φ φ) + D
    simp only [onPatch] at this; /-> this : 2 * z * ∑ t ∈ range 2, ∫ (x : V) in cube, x 0 ^ 2 * x 1 * dens w ρ φ u (patch t (duffy (x 0) (x 1) (x 2))) ≤ (z ^ 2 * ∑ t ∈ range 2, ∫ (x : V) in cube, x 0 ^ 2 * x 1 * dens w (-γ) φ φ (patch t (duffy (x 0) (x 1) (x 2)))) + D -/ linarith
  have shift (r) : B w r φ φ = B w lo φ φ + (lo - r) * ∫ X in K, φ X ^ 2 := by
    rw [B, B, ← integral_const_mul, ← integral_add (int_K (continuous_dens hφ.1 hφ.1 _ _)) (by integrable)]
    --> ⊢ ∫ (X : V) in K, dens w r φ φ X = ∫ (a : V) in K, dens w lo φ φ a + (lo - r) * φ a ^ 2
    congr 1; ext X; unfold dens; /-> X : V  ⊢ ∑ k, w k * pd φ k X * pd φ k X - r * φ X * φ X = ∑ k, w k * pd φ k X * pd φ k X - lo * φ X * φ X + (lo - r) * φ X ^ 2 -/ ring
  have N0 : 0 ≤ ∫ X in K, φ X ^ 2 := by positivity
  by_contra! neg
  --> neg : B w lo φ φ < 0  ⊢ False
  have := (gap.lip hφ (by rw [shift]; nlinarith) lip).trans cs
  --> this : B w ρ φ φ * B w ρ u u ≤ B w (-γ) φ φ * (D / 2)
  rw [self, shift ρ, shift (-γ)] at this
  --> this : (B w lo φ φ + (lo - ρ) * ∫ (X : V) in K, φ X ^ 2) * ((E - ρ * M) / 2) ≤ (B w lo φ φ + (lo - -γ) * ∫ (X : V) in K, φ X ^ 2) * (D / 2)
  linarith [mul_le_mul_of_nonneg_left lower N0, mul_pos (neg_pos.2 neg) pos]

end Dot
end

/-! ## The trial function and its flux, and the meaning of the sums in numerics.py -/
noncomputable section
namespace Dot
open Finset
open Numerics (alpha node stencil gA gB gC weight extent)

local notation "nA" => Numerics.n
local notation "nS" => Numerics.m
local notation "β₀" => Numerics.beta

structure Good : Prop where
  n0 : 0 < nA
  m1 : 1 < nS
  β1 : 1 < β₀
  α1 : ∀ t < 2, ∀ i < nA, 1 < alpha t i ∧ ∀ j < i, alpha t j ≠ alpha t i
  band : ∀ w < 3, ∀ e < 3, ∀ d < 2, ∀ p < nS, ∀ q < nS, d = 1 ∧ e < w ∨ q - 4 ≤ p ∧ p < q - 4 + 7 ∧ p + 1 < nS ∧
    (if d = 0 then p - w ≤ q ∧ q < p - w + (2 * w + 3) else p ≤ q ∧ q < p + 5) ∨ stencil w e d p q = 0
  anti : ∀ t < 2, ∀ j < nS, ∀ k < nS, extent t (j + 1) k ≤ extent t j k ∧ extent t j (k + 1) ≤ extent t j k
  join : ∀ j < nS, ∀ k < nS, ∑ i ∈ range nA, Numerics.y 0 i j k = ∑ i ∈ range nA, Numerics.y 1 i j k
  wall : ∀ q < nS, ∑ p ∈ range nS, Numerics.basis 1 p q * (-1) ^ p = 0
  base : ∀ j < nS, ∑ p ∈ range nS, Numerics.basis 0 p j = 0 ∨ ∀ i < nA, ∀ k < nS, Numerics.y 1 i j k = 0

def rad (t : ℕ) := fam nA (alpha t) (muntz nA (node t))
def psi := fam nS (fun j => β₀ + j) (jac (2 * β₀ - 2))
def mix (d : ℕ) (g : ℕ → ℝ) (q : ℕ) : ℝ := ∑ p ∈ range nS, Numerics.basis d p q * g p
/-- The trial function, differentiated `r`, `e` and `d` times, and multiplied by `a ^ (p - 2) s ^ (q - 2)`. -/
def At (t r e d p q : ℕ) (a s θ : ℝ) : ℝ := EV nA nS (rad t r p a) (mix 0 (psi e q s)) (mix 1 (pol nS d θ)) (Numerics.y t)
def Ev (t : ℕ) (c : Arr) (a s θ : ℝ) : ℝ := EV nA nS (rad t 0 0 a) (psi 0 0 s) (pol nS 0 θ) c

def opT (w e : ℕ) (c : Arr) : Arr := fun i j k => ∑ q ∈ range (min 5 (nS - k)), stencil w e 1 k (k + q) * c i j (k + q)
def opM (e : ℕ) (c : Arr) : Arr := fun i j _ => ∑ q ∈ range nS, Numerics.atOne e q * c i j q
def opS (w e : ℕ) (c : Arr) : Arr := fun i j k =>
  ∑ q ∈ range (min (2 * w + 3) (nS - (j - w))), stencil w e 0 j (j - w + q) * c i (j - w + q) k
def opA (t : ℕ) (c : Arr) : Arr := fun i j k => alpha t i * c i j k + 2 * node t i *
  (∑ q ∈ range (min nA (16 * (i / 16 + 1)) - (i + 1)), c (i + 1 + q) j k +
    ∑ q ∈ range (nA - 16 * (i / 16 + 1)), c (16 * (i / 16 + 1) + q) j k)
def lin (x y z : ℝ) (b c d : Arr) : Arr := fun i j k => x * b i j k + y * c i j k + z * d i j k

def aV (t w e : ℕ) : Arr := opT w e (Numerics.y t)
def aU (t : ℕ) : Arr := opS 2 0 (aV t 0 0)
def aD0 (t : ℕ) : Arr := fun i j k => opA t (aU t) i j k - opS 2 1 (aV t 0 0) i j k
def aD1 (t : ℕ) : Arr := fun i j k => opS 1 1 (aV t 0 0) i j k - opS 1 0 (aV t 1 1) i j k
def aD2 (t : ℕ) : Arr := opS 1 0 (aV t 0 1)
def aF0 (t : ℕ) : Arr := lin gA (gB t) (gC t) (aD0 t) (aD1 t) (aD2 t)
def aF1 (t : ℕ) : Arr := lin (gB t) gA (weight 0) (aD0 t) (aD1 t) (aD2 t)
def aF2 (t : ℕ) : Arr := lin (gC t) (weight 0) gA (aD0 t) (aD1 t) (aD2 t)
def liftA (b c : Arr) : Arr := fun i j k => if i = 0 then ∑ i ∈ range nA, (b i j k + c i j k) else 0
def liftS (c : Arr) : Arr := fun i j k => if j = 0 then ∑ j ∈ range nS, c i j k else 0
def liftS' (c : Arr) : Arr := fun i j k => Numerics.times 0 j 0 * ∑ j ∈ range nS, c i j k
def liftT (c : Arr) : Arr := fun i j k => if k = 0 then c i j k else 0
def apex (t : ℕ) (c : Arr) : Arr := fun i j k => if t = 0 then c i j k else 0
def aLS : Arr := fun i j k => aF1 0 i j k - aF0 0 i j k
def tauA (t : ℕ) : Arr := apex t (liftA (aF0 0) (aF0 1))
def tauS (t : ℕ) : Arr := apex t (liftS' aLS)
def tauT (t : ℕ) : Arr := liftT fun i j k =>
  (gC t - gB t) * (opA t (opS 2 0 (opM 0 (Numerics.y t))) i j k - opS 2 1 (opM 0 (Numerics.y t)) i j k)
    - 4 * opS 1 1 (opM 0 (Numerics.y t)) i j k + 8 * opS 1 0 (opM 1 (Numerics.y t)) i j k
def aDiv (t : ℕ) : Arr := fun i j k =>
  opA t (fun i j k => 2 * aF0 t i j k - gA * (opA t (aU t) i j k + aU t i j k)) i j k
  + gA * (opS 2 2 (aV t 0 0) i j k + opA t (aU t) i j k - aD0 t i j k + opS 0 2 (aV t 0 0) i j k - opS 0 1 (aV t 0 0) i j k)
  + 2 * (opS 0 1 (fun i j k => weight 0 * aV t 0 1 i j k - gA * aV t 1 1 i j k) i j k - gB t * opS 1 2 (aV t 0 0) i j k
    - opS 1 1 (fun i j k => gC t * aV t 0 1 i j k - gB t * aV t 1 1 i j k) i j k)
  + opS 0 0 (fun i j k => gA * (aV t 2 2 i j k + aV t 0 2 i j k + 2 * aV t 1 1 i j k) - 2 * weight 0 * (aV t 1 2 i j k + aV t 0 1 i j k)) i j k
  - (alpha 0 0 + 1) * tauA t i j k - β₀ * apex t (liftS aLS) i j k

/-- A combination of the derivatives along the edges of a patch. -/
def sig (t : ℕ) (x y z : ℝ) (r e d p q : ℕ) (a s θ : ℝ) : ℝ :=
  x * s * (At t (r + 1) e d p q a s θ - At t r (e + 1) d p q a s θ) + y * At t r (e + 1) d p q a s θ + (z - y * θ) * At t r e (d + 1) p q a s θ
def delta (t : ℕ) : ℝ := if t = 0 then 1 else 0

lemma sum_one {n x C} (o : Orth n x C) (e p) (c : ℕ → ℝ) : ∑ q ∈ range n, c q * fam n e C 0 p 1 q = ∑ q ∈ range n, c q :=
  sum_congr rfl fun q hq => by rw [fam_one o (mem_range.1 hq), mul_one]
lemma At_scale {t r e d} {a s θ : ℝ} (ha : 0 < a) (hs : 0 < s) (p q) : At t r e d p q a s θ = a ^ p * s ^ q * At t r e d 0 0 a s θ := by
  have this (j) : mix 0 (psi e q s) j = s ^ q * mix 0 (psi e 0 s) j := by
    simp only [mix, psi, fam_scale hs q, mul_sum, mul_left_comm]
  simp only [At, EV, this, rad, fam_scale ha p, mul_sum]
  --> ⊢ ∑ x ∈ range nS, ∑ x_1 ∈ range nS, ∑ x_2 ∈ range nA, Numerics.y t x_2 x_1 x * (a ^ p * fam nA (alpha t) (muntz nA (node t)) r 0 a x_2 * (s ^ q * mix 0 (psi e 0 s) x_1) * mix 1 (pol nS d θ) x) = ∑ x ∈ range nS, ∑ x_1 ∈ range nS, ∑ i ∈ range nA, a ^ p * s ^ q * (Numerics.y t i x_1 x * (fam nA (alpha t) (muntz nA (node t)) r 0 a i * mix 0 (psi e 0 s) x_1 * mix 1 (pol nS d θ) x))
  exact sum_congr rfl fun _ _ => sum_congr rfl fun _ _ => sum_congr rfl fun _ _ => by ring
lemma EV_apex {f g h t c} : EV nA nS f g h (apex t c) = delta t * EV nA nS f g h c := by unfold apex; /-> ⊢ (EV nA nS f g h fun i j k => if t = 0 then c i j k else 0) = delta t * EV nA nS f g h c -/ simp [EV_ite, delta]
lemma EV_lin {f g h x y z b c d} : EV nA nS f g h (lin x y z b c d) = x * EV nA nS f g h b + y * EV nA nS f g h c + z * EV nA nS f g h d := by
  unfold lin; /-> ⊢ (EV nA nS f g h fun i j k => x * b i j k + y * c i j k + z * d i j k) = … -/ simp only [EV_add, EV_mul]

namespace Good
variable (G : Good) {t : ℕ} {a s θ : ℝ} {f g h : ℕ → ℝ} {b c : Arr}
include G

lemma m0 : 0 < nS := one_pos.trans G.m1
lemma expA (ht : t < 2) : ∀ i < nA, 1 < alpha t i := fun i hi => (G.α1 t ht i hi).1
lemma expS : ∀ j < nS, 1 < β₀ + j := fun j _ => lt_add_of_lt_of_nonneg G.β1 j.cast_nonneg
lemma orthA (ht : t < 2) : Orth nA (node t) (muntz nA (node t)) := orth_muntz fun i hi j hj e => (G.α1 t ht i hi).2 j hj (add_right_cancel e)
lemma orthS : Orth nS (fun j => β₀ + j - 1) (jac (2 * β₀ - 2)) := orth_jac (by linarith [G.β1]) fun _ => by ring
omit G in lemma orthT : Orth nS (fun k => k + 0.5) (jac 1) := orth_jac one_pos fun _ => by ring

lemma ladder {d} (hd : d < 2) (φ : ℕ → ℕ → ℝ) (x : ℝ) (hD : ∀ e, ∀ q < nS, ∑ p ∈ range nS, Numerics.slope d p q * φ e p = φ (e + 1) q)
    (hT : ∀ q, q + 1 < nS → ∑ p ∈ range nS, Numerics.times d p q * φ 0 p = x * φ 0 q) {w e q} (hw : w < 3) (he : e < 3)
    (hwe : d = 1 → w ≤ e) (hq : q < nS) : ∑ p ∈ range nS, stencil w e d p q * φ 0 p = x ^ w * mix d (φ e) q := by
  have win {w e} (hw : w < 3) (he : e < 3) (hwe : d = 1 → w ≤ e) (M : ℕ → ℝ) := sum_window (n := nS) (f := fun r => M r * stencil w e d r q) (q - 4) 7
    fun r hr o => mul_eq_zero_of_right _ (((G.band w hw e he d hd r hr q hq).resolve_left (by omega)).resolve_left fun h => o ⟨h.1, h.2.1⟩)
  --> win : ∀ {w e : ℕ}, w < 3 → e < 3 → (d = 1 → w ≤ e) → ∀ (M : ℕ → ℝ), ∑ r ∈ range (min 7 (nS - (q - 4))), M (q - 4 + r) * stencil w e d (q - 4 + r) q = ∑ q_1 ∈ range nS, M q_1 * stencil w e d q_1 q
  induction w with
  | zero =>
    --> hw : 0 < 3;  hwe : d = 1 → 0 ≤ e  ⊢ ∑ p ∈ range nS, stencil 0 e d p q * φ 0 p = x ^ 0 * mix d (φ e) q
    have z (e p) : stencil 0 e d p q = Numerics.derived e d p q := by rw [stencil, if_pos rfl]
    suffices ∀ r, ∑ p ∈ range nS, stencil 0 e d p q * φ r p = mix d (φ (e + r)) q by simpa using this 0
    induction e with
    --> he : 0 < 3;  hwe : d = 1 → 0 ≤ 0
    --> ⊢ ∀ (r : ℕ), ∑ p ∈ range nS, stencil 0 0 d p q * φ r p = mix d (φ (0 + r)) q
    | zero => intro r; simp only [z, mix, zero_add]; /-> r : ℕ  ⊢ ∑ x ∈ range nS, Numerics.derived 0 d x q * φ r x = ∑ x ∈ range nS, Numerics.basis d x q * φ r x -/ exact sum_congr rfl fun p _ => by rw [Numerics.derived, if_pos rfl]
    | succ e ih =>
      --> ih : e < 3 → (d = 1 → 0 ≤ e) → ∀ (r : ℕ), ∑ p ∈ range nS, stencil 0 e d p q * φ r p = mix d (φ (e + r)) q
      --> he : e + 1 < 3;  hwe : d = 1 → 0 ≤ e + 1
      --> ⊢ ∀ (r : ℕ), ∑ p ∈ range nS, stencil 0 (e + 1) d p q * φ r p = mix d (φ (e + 1 + r)) q
      intro r
      --> r : ℕ
      have this (p) : stencil 0 (e + 1) d p q = ∑ r ∈ range nS, Numerics.slope d p r * stencil 0 e d r q := by
        rw [← win hw (by omega) (by omega), z, Numerics.derived, if_neg e.succ_ne_zero]; simp only [z]; /-> ⊢ ∑ r ∈ range (min 7 (nS - (q - 4))), Numerics.slope d p (q - 4 + r) * Numerics.derived (e + 1 - 1) d (q - 4 + r) q = ∑ x ∈ range (min 7 (nS - (q - 4))), Numerics.slope d p (q - 4 + x) * Numerics.derived e d (q - 4 + x) q -/ rfl
      simp only [this]; /-> ⊢ ∑ x ∈ range nS, (∑ r ∈ range nS, Numerics.slope d x r * stencil 0 e d r q) * φ r x = mix d (φ (e + 1 + r)) q -/ rw [transpose _ fun q hq _ => hD r q hq, ih (by omega) (by omega), add_assoc, add_comm r]
  | succ w ih =>
    --> ih : w < 3 → (d = 1 → w ≤ e) → ∑ p ∈ range nS, stencil w e d p q * φ 0 p = x ^ w * mix d (φ e) q
    --> hw : w + 1 < 3;  hwe : d = 1 → w + 1 ≤ e
    --> ⊢ ∑ p ∈ range nS, stencil (w + 1) e d p q * φ 0 p = x ^ (w + 1) * mix d (φ e) q
    have this (p) : stencil (w + 1) e d p q = ∑ r ∈ range nS, Numerics.times d p r * stencil w e d r q := by
      rw [← win (by omega) he (by omega), stencil, if_neg w.succ_ne_zero]; /-> ⊢ ∑ r ∈ range (min 7 (nS - (q - 4))), Numerics.times d p (q - 4 + r) * stencil (w + 1 - 1) e d (q - 4 + r) q = ∑ r ∈ range (min 7 (nS - (q - 4))), Numerics.times d p (q - 4 + r) * stencil w e d (q - 4 + r) q -/ rfl
    simp only [this]
    --> ⊢ ∑ x ∈ range nS, (∑ r ∈ range nS, Numerics.times d x r * stencil w e d r q) * φ 0 x = x ^ (w + 1) * mix d (φ e) q
    rw [transpose _ fun r hr z => hT r (((G.band w (by omega) e he d hd r hr q hq).resolve_left (by omega)).resolve_right z).2.2.1]
    --> ⊢ ∑ q_1 ∈ range nS, stencil w e d q_1 q * (x * φ 0 q_1) = x ^ (w + 1) * mix d (φ e) q
    simp only [mul_left_comm _ x, ← mul_sum, ih (by omega) (by omega)]; /-> ⊢ x * (x ^ w * mix d (φ e) q) = x ^ (w + 1) * mix d (φ e) q -/ ring

lemma timesS (hs : 0 < s) {q} (hq : q + 1 < nS) : ∑ p ∈ range nS, Numerics.times 0 p q * psi 0 0 s p = s * psi 0 0 s q := by
  have this (p) : psi 0 0 s p = jacobi nS (2 * β₀ - 2) s p * s ^ (β₀ - 2) := by
    rw [psi, fam, jacobi, sum_mul]; /-> ⊢ ∑ i ∈ range nS, jac (2 * β₀ - 2) p i * ((β₀ + ↑i) ^ 0 * s ^ (β₀ + ↑i - 2 + ↑0)) = ∑ i ∈ range nS, jac (2 * β₀ - 2) p i * s ^ i * s ^ (β₀ - 2) -/ exact sum_congr rfl fun j _ => by simp [Real.rpow_add hs, Real.rpow_sub hs]; /-> j : ℕ;  x✝ : j ∈ range nS  ⊢ jac (2 * β₀ - 2) p j * (s ^ β₀ * s ^ j / s ^ 2) = jac (2 * β₀ - 2) p j * s ^ j * (s ^ β₀ / s ^ 2) -/ ring
  simp only [this, ← mul_assoc, ← sum_mul]; congr 1
  --> ⊢ ∑ i ∈ range nS, Numerics.times 0 i q * jacobi nS (2 * β₀ - 2) s i = s * jacobi nS (2 * β₀ - 2) s q
  exact jacobi_times (y := 2 * β₀ - 2) (by linarith [G.β1]) hq s

lemma ladderT (θ) {w e q} (he : e < 3) (hw : w ≤ e) (hq : q < nS) :
    ∑ p ∈ range nS, stencil w e 1 p q * pol nS 0 θ p = θ ^ w * mix 1 (pol nS e θ) q :=
  G.ladder one_lt_two (pol nS · θ) θ (fun _ _ => pol_slope) (fun q hq => by rw [pol_zero]; exact jacobi_times one_pos hq θ) (by omega) he (fun _ => hw) hq

lemma EV_T {w e} (he : e < 3) (hw : w ≤ e) : EV nA nS f g (pol nS 0 θ) (opT w e c) = θ ^ w * EV nA nS f g (mix 1 (pol nS e θ)) c := by
  refine EV_K _ fun i j => ?_
  --> i j : ℕ
  --> ⊢ ∑ k ∈ range nS, opT w e c i j k * pol nS 0 θ k = θ ^ w * ∑ k ∈ range nS, c i j k * mix 1 (pol nS e θ) k
  simp only [mul_sum, mul_left_comm (θ ^ w)]; rw [← transpose _ fun q hq _ => G.ladderT θ he hw hq]
  --> ⊢ … = ∑ p ∈ range nS, (∑ q ∈ range nS, stencil w e 1 p q * c i j q) * pol nS 0 θ p
  refine sum_congr rfl fun k hk => congrArg (· * _) (sum_window (f := fun q => stencil w e 1 k q * c i j q) k 5 fun q hq o => ?_)
  --> k : ℕ;  hk : k ∈ range nS;  q : ℕ;  hq : q < nS;  o : ¬(k ≤ q ∧ q < k + 5)
  --> ⊢ stencil w e 1 k q * c i j q = 0
  exact mul_eq_zero_of_left (((G.band w (by omega) e he 1 one_lt_two k (mem_range.1 hk) q hq).resolve_left (by omega)).resolve_left fun h => o h.2.2.2) _

lemma EV_S (hs : 0 < s) {w e} (he : e < 3) (hw : w < 3) : EV nA nS f (psi 0 0 s) h (opS w e c) = s ^ w * EV nA nS f (mix 0 (psi e 0 s)) h c := by
  refine EV_J _ fun i _ k _ => ?_
  --> i : ℕ;  x✝¹ : i < nA;  k : ℕ;  x✝ : k < nS
  --> ⊢ ∑ j ∈ range nS, opS w e c i j k * psi 0 0 s j = s ^ w * ∑ j ∈ range nS, c i j k * mix 0 (psi e 0 s) j
  simp only [mul_sum, mul_left_comm (s ^ w)]
  --> ⊢ ∑ j ∈ range nS, opS w e c i j k * psi 0 0 s j = ∑ x ∈ range nS, c i x k * (s ^ w * mix 0 (psi e 0 s) x)
  rw [← transpose _ fun q hq _ => G.ladder two_pos (psi · 0 s) s
    (fun e q hq => (sum_upper hq _ _ _).trans (fam_euler G.orthS 1 (e := fun j => β₀ + j) (by simp) hq).symm) (fun _ => G.timesS hs) hw he (by simp) hq]
  --> ⊢ … = ∑ p ∈ range nS, (∑ q ∈ range nS, stencil w e 0 p q * c i q k) * psi 0 0 s p
  refine sum_congr rfl fun j hj => congrArg (· * _) (sum_window (f := fun q => stencil w e 0 j q * c i q k) _ _ fun q hq o => ?_)
  --> j : ℕ;  hj : j ∈ range nS;  q : ℕ;  hq : q < nS;  o : ¬(j - w ≤ q ∧ q < j - w + (2 * w + 3))
  --> ⊢ stencil w e 0 j q * c i q k = 0
  exact mul_eq_zero_of_left (((G.band w hw e he 0 two_pos j (mem_range.1 hj) q hq).resolve_left (by omega)).resolve_left fun h => o h.2.2.2) _

lemma EV_A (ht : t < 2) {r} : EV nA nS (rad t r 0 a) g h (opA t c) = EV nA nS (rad t (r + 1) 0 a) g h c := by
  refine (EV_I 1 fun j _ k _ => ?_).trans (one_mul _)
  --> j : ℕ;  x✝¹ : j < nS;  k : ℕ;  x✝ : k < nS
  --> ⊢ ∑ i ∈ range nA, opA t c i j k * rad t r 0 a i = 1 * ∑ i ∈ range nA, c i j k * rad t (r + 1) 0 a i
  rw [one_mul, ← transpose (g := rad t r 0 a) (g' := rad t (r + 1) 0 a) _
    fun q hq _ => (sum_upper hq _ _ _).trans (fam_euler (G.orthA ht) (-0.5) (e := alpha t) (by simp [node]) hq).symm]
  --> ⊢ … = ∑ p ∈ range nA, (∑ q ∈ range nA, (if p = q then alpha t q else if p < q then 2 * node t p else 0) * c q j k) * rad t r 0 a p
  refine sum_congr rfl fun i hi => congrArg (· * _) ?_
  --> i : ℕ;  hi : i ∈ range nA
  --> ⊢ opA t c i j k = ∑ q ∈ range nA, (if i = q then alpha t q else if i < q then 2 * node t i else 0) * c q j k
  rw [mem_range] at hi
  --> hi : i < nA
  rw [opA, ← sum_Ico_eq_sum_range (c · j k), ← sum_Ico_eq_sum_range (c · j k), ← sum_union (by simp [disjoint_left]; omega), mul_sum,
    ← add_sum_erase _ _ (mem_range.2 hi), if_pos rfl]
  --> ⊢ alpha t i * c i j k + ∑ i_1 ∈ Ico (i + 1) (min nA (16 * (i / 16 + 1))) ∪ Ico (16 * (i / 16 + 1)) nA, 2 * node t i * c i_1 j k = alpha t i * c i j k + ∑ x ∈ (range nA).erase i, (if i = x then alpha t x else if i < x then 2 * node t i else 0) * c x j k
  congr 1
  --> ⊢ ∑ i_1 ∈ Ico (i + 1) (min nA (16 * (i / 16 + 1))) ∪ Ico (16 * (i / 16 + 1)) nA, 2 * node t i * c i_1 j k = ∑ x ∈ (range nA).erase i, (if i = x then alpha t x else if i < x then 2 * node t i else 0) * c x j k
  refine sum_subset_zero_on_sdiff (fun q h => ?_) (fun q h => ?_) fun q h => ?_ <;> simp at h
  --> q : ℕ;  h : i < q ∧ q < nA ∧ q < 16 * (i / 16 + 1) ∨ 16 * (i / 16 + 1) ≤ q ∧ q < nA
  --> ⊢ q ∈ (range nA).erase i
  · simp; /-> ⊢ ¬q = i ∧ q < nA -/ omega
  --> q : ℕ
  --> h : (¬q = i ∧ q < nA) ∧ (i < q → q < nA → 16 * (i / 16 + 1) ≤ q) ∧ (16 * (i / 16 + 1) ≤ q → nA ≤ q)
  --> ⊢ (if i = q then alpha t q else if i < q then 2 * node t i else 0) * c q j k = 0
  · rw [if_neg (by omega), if_neg (by omega), zero_mul]
  --> q : ℕ;  h : i < q ∧ q < nA ∧ q < 16 * (i / 16 + 1) ∨ 16 * (i / 16 + 1) ≤ q ∧ q < nA
  --> ⊢ 2 * node t i * c q j k = (if i = q then alpha t q else if i < q then 2 * node t i else 0) * c q j k
  · rw [if_neg (by omega), if_pos (by omega)]

lemma EV_liftA : EV nA nS f g h (liftA b c) = f 0 * (EV nA nS (rad 0 0 0 1) g h b + EV nA nS (rad 1 0 0 1) g h c) := by
  have one {t c} (ht : t < 2) : EV nA nS (rad t 0 0 1) g h c = 1 * EV nA nS 1 g h c :=
    EV_I 1 fun j _ k _ => by simp [rad, sum_one (G.orthA ht)]
  rw [one two_pos, one one_lt_two, one_mul, one_mul, ← EV_add]
  --> ⊢ EV nA nS f g h (liftA b c) = f 0 * EV nA nS 1 g h fun i j k => b i j k + c i j k
  exact EV_I _ fun j _ k _ => by simp [liftA, G.n0, mul_comm]
lemma EV_liftS : EV nA nS f g h (liftS c) = g 0 * EV nA nS f (psi 0 0 1) h c :=
  EV_J _ fun i _ k _ => by rw [psi, sum_one G.orthS]; /-> ⊢ ∑ j ∈ range nS, liftS c i j k * g j = g 0 * ∑ q ∈ range nS, c i q k -/ simp [liftS, G.m0, mul_comm]
lemma EV_liftS' (hs : 0 < s) : EV nA nS f (psi 0 0 s) h (liftS' c) = s * psi 0 0 s 0 * EV nA nS f (psi 0 0 1) h c := by
  refine EV_J _ fun i _ k _ => ?_
  --> i : ℕ;  x✝¹ : i < nA;  k : ℕ;  x✝ : k < nS
  --> ⊢ ∑ j ∈ range nS, liftS' c i j k * psi 0 0 s j = s * psi 0 0 s 0 * ∑ j ∈ range nS, c i j k * psi 0 0 1 j
  simp only [liftS', mul_right_comm _ (∑ _ ∈ _, _), ← sum_mul, G.timesS hs G.m1]
  --> ⊢ s * psi 0 0 s 0 * ∑ j ∈ range nS, c i j k = s * psi 0 0 s 0 * ∑ j ∈ range nS, c i j k * psi 0 0 1 j
  simp only [psi, sum_one G.orthS]
lemma EV_liftT : EV nA nS f g (pol nS 0 θ) (liftT c) = EV nA nS f g delta c := by
  have : pol nS 0 θ 0 = 1 := by
    rw [pol_zero, jacobi, sum_eq_single_of_mem 0 (mem_range.2 G.m0) fun i _ h => by simp [jac_zero (Nat.pos_of_ne_zero h)]]; /-> ⊢ jac 1 0 0 * θ ^ 0 = 1 -/ simp [jac]
  exact (EV_K 1 fun i j => by simp [liftT, delta, this]).trans (one_mul _)
lemma EV_M {e} (he : e < 3) : EV nA nS f g delta (opM e c) = EV nA nS f g (mix 1 (pol nS e 1)) c := by
  refine (EV_K 1 fun i j => ?_).trans (one_mul _)
  --> i j : ℕ
  --> ⊢ ∑ k ∈ range nS, opM e c i j k * delta k = 1 * ∑ k ∈ range nS, c i j k * mix 1 (pol nS e 1) k
  simp [opM, delta, G.m0]; refine sum_congr rfl fun q hq => ?_
  --> q : ℕ;  hq : q ∈ range nS  ⊢ Numerics.atOne e q * c i j q = c i j q * mix 1 (pol nS e 1) q
  have := G.ladderT 1 he e.zero_le (mem_range.1 hq)
  --> this : ∑ p ∈ range nS, stencil 0 e 1 p q * pol nS 0 1 p = 1 ^ 0 * mix 1 (pol nS e 1) q
  rw [pow_zero, one_mul] at this; rw [← this, mul_comm]; congr 1
  --> this : ∑ p ∈ range nS, stencil 0 e 1 p q * pol nS 0 1 p = mix 1 (pol nS e 1) q
  --> ⊢ Numerics.atOne e q = ∑ p ∈ range nS, stencil 0 e 1 p q * pol nS 0 1 p
  exact sum_congr rfl fun p hp => by simp [pol_zero, jacobi, orthT.one p (mem_range.1 hp)]

lemma cont (ht : t < 2) (r e d p q) (hp : 1 ≤ p) (hq : 1 ≤ q) : Continuous fun x : ℝ × ℝ × ℝ => At t r e d p q x.1 x.2.1 x.2.2 := by
  unfold At EV mix rad psi pol
  --> ⊢ Continuous fun x => ∑ k ∈ range nS, ∑ j ∈ range nS, ∑ i ∈ range nA, Numerics.y t i j k * ((fam nA (alpha t) (muntz nA (node t)) r p x.1 i * ∑ p ∈ range nS, Numerics.basis 0 p j * fam nS (fun j => β₀ + ↑j) (jac (2 * β₀ - 2)) e q x.2.1 p) * ∑ p ∈ range nS, Numerics.basis 1 p k * Polynomial.eval x.2.2 ((⇑Polynomial.derivative)^[d] (∑ i ∈ range nS, (Polynomial.monomial i) (jac 1 p i))))
  exact continuous_finsetSum _ fun _ _ => continuous_finsetSum _ fun _ _ => continuous_finsetSum _ fun _ _ => continuous_const.mul
    ((((fam_cont (G.expA ht) hp).comp continuous_fst).mul
      (continuous_finsetSum _ fun _ _ => continuous_const.mul ((fam_cont G.expS hq).comp continuous_snd.fst))).mul
      (continuous_finsetSum _ fun _ _ => continuous_const.mul ((Polynomial.continuous _).comp continuous_snd.snd)))
lemma dS (e j s) : HasDerivAt (fun s => mix 0 (psi e 2 s) j) (mix 0 (psi (e + 1) 1 s) j) s := .fun_sum fun _ _ => (fam_deriv G.expS).const_mul _
omit G in lemma dT (d k θ) : HasDerivAt (fun θ => mix 1 (pol nS d θ) k) (mix 1 (pol nS (d + 1) θ) k) θ := .fun_sum fun _ _ => pol_deriv.const_mul _
lemma da (ht : t < 2) {r e d q} : HasDerivAt (At t r e d 2 q · s θ) (At t (r + 1) e d 1 q a s θ) a := by
  unfold At EV rad
  --> ⊢ HasDerivAt (fun x => ∑ k ∈ range nS, ∑ j ∈ range nS, ∑ i ∈ range nA, Numerics.y t i j k * (fam nA (alpha t) (muntz nA (node t)) r 2 x i * mix 0 (psi e q s) j * mix 1 (pol nS d θ) k)) (∑ k ∈ range nS, ∑ j ∈ range nS, ∑ i ∈ range nA, Numerics.y t i j k * (fam nA (alpha t) (muntz nA (node t)) (r + 1) 1 a i * mix 0 (psi e q s) j * mix 1 (pol nS d θ) k)) a
  exact .fun_sum fun _ _ => .fun_sum fun _ _ => .fun_sum fun _ _ => (((fam_deriv (G.expA ht)).mul_const _).mul_const _).const_mul _
lemma ds {r e d p} : HasDerivAt (At t r e d p 2 a · θ) (At t r (e + 1) d p 1 a s θ) s := by
  unfold At EV rad
  --> ⊢ HasDerivAt (fun x => ∑ k ∈ range nS, ∑ j ∈ range nS, ∑ i ∈ range nA, Numerics.y t i j k * (fam nA (alpha t) (muntz nA (node t)) r p a i * mix 0 (psi e 2 x) j * mix 1 (pol nS d θ) k)) (∑ k ∈ range nS, ∑ j ∈ range nS, ∑ i ∈ range nA, Numerics.y t i j k * (fam nA (alpha t) (muntz nA (node t)) r p a i * mix 0 (psi (e + 1) 1 s) j * mix 1 (pol nS d θ) k)) s
  exact .fun_sum fun _ _ => .fun_sum fun _ _ => .fun_sum fun _ _ => (((G.dS _ _ _).const_mul _).mul_const _).const_mul _
omit G in lemma dt {r e d p q} : HasDerivAt (At t r e d p q a s ·) (At t r e (d + 1) p q a s θ) θ := by
  unfold At EV rad
  --> ⊢ HasDerivAt (fun x => ∑ k ∈ range nS, ∑ j ∈ range nS, ∑ i ∈ range nA, Numerics.y t i j k * (fam nA (alpha t) (muntz nA (node t)) r p a i * mix 0 (psi e q s) j * mix 1 (pol nS d x) k)) (∑ k ∈ range nS, ∑ j ∈ range nS, ∑ i ∈ range nA, Numerics.y t i j k * (fam nA (alpha t) (muntz nA (node t)) r p a i * mix 0 (psi e q s) j * mix 1 (pol nS (d + 1) θ) k)) θ
  exact .fun_sum fun _ _ => .fun_sum fun _ _ => .fun_sum fun _ _ => ((dT _ _ _).const_mul _).const_mul _

lemma sig_da (ht : t < 2) {x y z} : HasDerivAt (sig t x y z 0 0 0 2 2 · s θ) (sig t x y z 1 0 0 1 2 a s θ) a :=
  ((((G.da ht).fun_sub (G.da ht)).const_mul _).fun_add ((G.da ht).const_mul _)).fun_add ((G.da ht).const_mul _)
lemma sig_ds {x y z} : HasDerivAt (sig t x y z 0 0 0 2 2 a · θ)
    (sig t x y z 0 1 0 2 1 a s θ + x * (At t 1 0 0 2 2 a s θ - At t 0 1 0 2 2 a s θ)) s :=
  (((((hasDerivAt_id' s).const_mul x).fun_mul (G.ds.fun_sub G.ds)).fun_add (G.ds.const_mul _)).fun_add (G.ds.const_mul _)).congr_deriv
    (by simp only [sig]; ring)
omit G in lemma sig_dt {x y z} : HasDerivAt (sig t x y z 0 0 0 2 1 a s ·) (sig t x y z 0 0 1 2 1 a s θ - y * At t 0 0 1 2 1 a s θ) θ :=
  ((((dt.fun_sub dt).const_mul _).fun_add (dt.const_mul _)).fun_add ((((hasDerivAt_id' θ).const_mul y).const_sub z).fun_mul dt)).congr_deriv
    (by simp only [sig]; /-> ⊢ x * s * (At t (0 + 1) 0 (0 + 1) 2 1 a s θ - At t 0 (0 + 1) (0 + 1) 2 1 a s θ) + y * At t 0 (0 + 1) (0 + 1) 2 1 a s θ + (-(y * 1) * At t 0 0 (0 + 1) 2 1 a s θ + (z - y * θ) * At t 0 0 (0 + 1 + 1) 2 1 a s θ) = x * s * (At t (0 + 1) 0 1 2 1 a s θ - At t 0 (0 + 1) 1 2 1 a s θ) + y * At t 0 (0 + 1) 1 2 1 a s θ + (z - y * θ) * At t 0 0 (1 + 1) 2 1 a s θ - y * At t 0 0 1 2 1 a s θ -/ ring)

omit G in abbrev Jets (u : V → ℝ) : Prop :=
  ∀ t < 2, HasJet u t (At t 0 0 0 2 2) (sig t 1 0 0 0 0 0 1 1) (sig t 0 1 0 0 0 0 1 1) (sig t 0 0 1 0 0 0 1 1)

lemma trial : ∃ C u, Lip C u ∧ (∀ g, u ∘ sym g = u) ∧ Jets u := by
  have C1 {f g : ℝ → ℝ} (h : ∀ x, HasDerivAt f (g x) x) (c : Continuous g) : ContDiff ℝ 1 f :=
    contDiff_one_iff_deriv.2 ⟨fun x => (h x).differentiableAt, by rwa [funext fun x => (h x).deriv]⟩
  have cA {t} (ht : t < 2) (i) : ContDiff ℝ 1 (rad t 0 2 · i) := C1 (fun _ => fam_deriv (G.expA ht)) (fam_cont (G.expA ht) le_rfl)
  have cS (j) := C1 (G.dS 0 j) (continuous_finsetSum _ fun _ _ => continuous_const.mul (fam_cont G.expS le_rfl))
  --> cS : ∀ (j : ℕ), ContDiff ℝ 1 fun s => mix 0 (psi 0 2 s) j
  have cT (k) := C1 (dT 0 k) (continuous_finsetSum _ fun _ _ => continuous_const.mul (Polynomial.continuous _))
  --> cT : ∀ (k : ℕ), ContDiff ℝ 1 fun θ => mix 1 (pol nS 0 θ) k
  obtain ⟨C, u, lip, symm, hu⟩ := exists_trial (At · 0 0 0 2 2)
    (fun t ht => by
      --> t : ℕ;  ht : t < 2  ⊢ DLip (At t 0 0 0 2 2)
      unfold At EV
      --> ⊢ DLip fun a s θ => ∑ k ∈ range nS, ∑ j ∈ range nS, ∑ i ∈ range nA, Numerics.y t i j k * (rad t 0 2 a i * mix 0 (psi 0 2 s) j * mix 1 (pol nS 0 θ) k)
      exact .sum fun k _ => .sum fun j _ => .sum fun i _ => .prod _ (cA ht i) (cS j) (cT k) (fam_zero (G.expA ht)) (by simp [mix, psi, fam_zero G.expS]))
    (fun s θ => (EV_I 1 fun j hj k hk => by
      --> s θ : ℝ;  j : ℕ;  hj : j < nS;  k : ℕ;  hk : k < nS
      --> ⊢ ∑ i ∈ range nA, Numerics.y 0 i j k * rad 0 0 2 1 i = 1 * ∑ i ∈ range nA, Numerics.y 1 i j k * rad 1 0 2 1 i
      simpa [rad, sum_one (G.orthA two_pos), sum_one (G.orthA one_lt_two)] using G.join j hj k hk).trans (one_mul _))
    (fun t _ a s => by unfold At EV; /-> t : ℕ;  x✝ : t < 2;  a s : ℝ  ⊢ ∑ k ∈ range nS, ∑ j ∈ range nS, ∑ i ∈ range nA, Numerics.y t i j k * (rad t 0 2 a i * mix 0 (psi 0 2 s) j * mix 1 (pol nS 0 0) k) = 0 -/ exact sum_eq_zero fun k hk => by simp [mix, pol_at_zero G.m0, G.wall k (mem_range.1 hk)])
    (fun a θ => by
      --> a θ : ℝ  ⊢ At 1 0 0 0 2 2 a 1 θ = 0
      unfold At EV; refine sum_eq_zero fun k hk => sum_eq_zero fun j hj => sum_eq_zero fun i hi => ?_
      --> k : ℕ;  hk : k ∈ range nS;  j : ℕ;  hj : j ∈ range nS;  i : ℕ;  hi : i ∈ range nA
      --> ⊢ Numerics.y 1 i j k * (rad 1 0 2 a i * mix 0 (psi 0 2 1) j * mix 1 (pol nS 0 θ) k) = 0
      rcases G.base j (mem_range.1 hj) with z | z
      --> z : ∑ p ∈ range nS, Numerics.basis 0 p j = 0
      · simp [mix, psi, sum_one G.orthS, z]
      --> z : ∀ i < nA, ∀ k < nS, Numerics.y 1 i j k = 0
      · rw [z i (mem_range.1 hi) k (mem_range.1 hk), zero_mul])
    (fun s θ => by simp [At, EV, rad, fam_zero (G.expA one_lt_two)])
  --> C : NNReal;  u : V → ℝ;  lip : Lip C u;  symm : ∀ (g : D4), u ∘ ⇑(sym g) = u
  --> hu : ∀ t < 2, ∀ (X : V), chart t X ∈ K → u X = unduffy (At t 0 0 0 2 2) (chart t X)
  refine ⟨C, u, lip, symm, fun t ht a ha s hs θ hθ => trial_jet ?_ ht (hu t ht) ha hs hθ ((G.da ht).congr_deriv ?_) (G.ds.congr_deriv ?_) (dt.congr_deriv ?_)⟩
  --> t : ℕ;  ht : t < 2;  a : ℝ;  ha : a ∈ Set.Ioo 0 1;  s : ℝ;  hs : s ∈ Set.Ioo 0 1;  θ : ℝ
  --> hθ : θ ∈ Set.Ioo 0 1  ⊢ Differentiable ℝ fun p => At t 0 0 0 2 2 p.1 p.2.1 p.2.2
  · unfold At EV
    --> ⊢ Differentiable ℝ fun p => ∑ k ∈ range nS, ∑ j ∈ range nS, ∑ i ∈ range nA, Numerics.y t i j k * (rad t 0 2 p.1 i * mix 0 (psi 0 2 p.2.1) j * mix 1 (pol nS 0 p.2.2) k)
    exact .fun_sum fun k _ => .fun_sum fun j _ => .fun_sum fun i _ =>
      (((((cA ht i).comp contDiff_fst).mul ((cS j).comp contDiff_snd.fst)).mul ((cT k).comp contDiff_snd.snd)).differentiable one_ne_zero).const_mul _
  --> t : ℕ;  ht : t < 2;  a : ℝ;  ha : a ∈ Set.Ioo 0 1;  s : ℝ;  hs : s ∈ Set.Ioo 0 1;  θ : ℝ
  --> hθ : θ ∈ Set.Ioo 0 1
  --> ⊢ At t (0 + 1) 0 0 1 2 a s θ = sig t 1 0 0 0 0 0 1 1 a s θ + s * sig t 0 1 0 0 0 0 1 1 a s θ + s * θ * sig t 0 0 1 0 0 0 1 1 a s θ
  all_goals simp only [sig, At_scale ha.1 hs.1 1 1, At_scale ha.1 hs.1 1 2, At_scale ha.1 hs.1 2 1, At_scale ha.1 hs.1 2 2]; ring

lemma pairS : Pair nS 1 (psi 0 0) fun p q => if p = q then 1 / (2 * (β₀ + p - 1)) else 0 :=
  G.orthS.diag (fun j hj => sub_pos.2 (G.expS j hj)) fun _ _ => by unfold psi fam; /-> ⊢ ∑ i ∈ range nS, jac (2 * β₀ - 2) x✝ i * ((fun j => β₀ + ↑j) i ^ 0 * x✝¹ ^ ((fun j => β₀ + ↑j) i - 2 + ↑0)) = ∑ i ∈ range nS, jac (2 * β₀ - 2) x✝ i * x✝¹ ^ (β₀ + ↑i - 1 + (0 - ↑1 - 1) / 2) -/ exact sum_congr rfl fun _ _ => by push_cast; /-> x✝ : x✝¹ ∈ range nS  ⊢ jac (2 * β₀ - 2) x✝² x✝¹ * ((β₀ + ↑x✝¹) ^ 0 * x✝³ ^ (β₀ + ↑x✝¹ - 2 + 0)) = jac (2 * β₀ - 2) x✝² x✝¹ * x✝³ ^ (β₀ + ↑x✝¹ - 1 + (0 - 1 - 1) / 2) -/ ring_nf
omit G in lemma pairT : Pair nS 0 (pol nS 0) fun p q => if p = q then 1 / (2 * (p + 0.5)) else 0 :=
  orthT.diag (fun _ _ => by positivity) fun _ _ => by rw [pol_zero]; /-> ⊢ jacobi nS 1 x✝¹ x✝ = ∑ i ∈ range nS, jac 1 x✝ i * x✝¹ ^ (↑i + 0.5 + (0 - ↑0 - 1) / 2) -/ exact sum_congr rfl fun _ _ => by norm_num

omit G in def dot (t : ℕ) (b c : Arr) : ℝ :=
  ∑ k ∈ range nS, ∑ j ∈ range nS, Numerics.angular j k * ∑ i ∈ range nA, Numerics.diagonal t i * (b i j k * c i j k)
omit G in def form (r t : ℕ) (c : Arr) (j k : ℕ) : ℝ :=
  let line (i : ℕ) := c i j k + Numerics.linePad t j k - Numerics.linePad t j k
  ∑ i ∈ range nA, if extent t (j - 2) k ≤ i ∧ line i = 0 then 0
    else line i * (Numerics.shortGram r (extent t (j - 2) k / 24) t i i * line i + 2 * ∑ q ∈ range i, Numerics.shortGram r (extent t (j - 2) k / 24) t i q * line q)

lemma int_dot (ht : t < 2) (b c) : HasI (fun x => x 0 ^ 4 * x 1 * (Ev t b (x 0) (x 1) (x 2) * Ev t c (x 0) (x 1) (x 2))) (dot t b c) := by
  refine (parseval (f := rad t 0 0) ((G.orthA ht).diag (k := 4) (fun i hi => by unfold node; /-> i : ℕ;  hi : i < nA  ⊢ 0 < alpha t i + 0.5 -/ linarith [G.expA ht i hi])
    fun _ _ => by unfold rad fam; exact sum_congr rfl fun _ _ => by unfold node; push_cast; ring_nf) G.pairS pairT b c).congr (fun _ _ => rfl) ?_
  --> ⊢ ∑ k ∈ range nS, ∑ j ∈ range nS, 1 / (2 * (β₀ + ↑j - 1)) * (1 / (2 * (↑k + 0.5))) * ∑ i ∈ range nA, ∑ q ∈ range nA, (if i = q then 1 / (2 * node t i) else 0) * (b i j k * c q j k) = dot t b c
  refine sum_congr rfl fun k _ => sum_congr rfl fun j _ => congrArg _ (sum_congr rfl fun i hi => ?_)
  --> k : ℕ;  x✝¹ : k ∈ range nS;  j : ℕ;  x✝ : j ∈ range nS;  i : ℕ;  hi : i ∈ range nA
  --> ⊢ … = Numerics.diagonal t i * (b i j k * c i j k)
  simp only [ite_mul, zero_mul, sum_ite_eq, hi, if_true]; /-> ⊢ 1 / (2 * node t i) * (b i j k * c i j k) = Numerics.diagonal t i * (b i j k * c i j k) -/ rfl

lemma int_form (ht : t < 2) (r c) : HasI (fun x => x 0 ^ (4 * r + 2) * x 1 * (Ev t c (x 0) (x 1) (x 2) * Ev t c (x 0) (x 1) (x 2)))
    (∑ k ∈ range nS, ∑ j ∈ range nS, Numerics.angular j k * form r t c j k) := by
  have P : Pair nA (4 * r + 2) (rad t 0 0) (Numerics.gram (2 * r) t) := (G.orthA ht).pair (d := 2 * (2 * r : ℕ) - 2)
    (fun i hi => by unfold node; linarith [G.expA ht i hi, (2 * r).cast_nonneg (α := ℝ)]) (fun p _ q _ => by rw [IsGram, Numerics.gram])
    fun _ _ => by unfold rad fam; /-> x✝¹ : ℝ  ⊢ ∑ i ∈ range nA, muntz nA (node t) x✝ i * (alpha t i ^ 0 * x✝¹ ^ (alpha t i - 2 + ↑0)) = ∑ i ∈ range nA, muntz nA (node t) x✝ i * x✝¹ ^ (node t i + (2 * ↑(2 * r) - 2 - ↑(4 * r + 2) - 1) / 2) -/ exact sum_congr rfl fun _ _ => by unfold node; push_cast; /-> x✝ : x✝¹ ∈ range nA  ⊢ muntz nA (fun i => alpha t i + 0.5) x✝² x✝¹ * (alpha t x✝¹ ^ 0 * x✝³ ^ (alpha t x✝¹ - 2 + 0)) = muntz nA (fun i => alpha t i + 0.5) x✝² x✝¹ * x✝³ ^ (alpha t x✝¹ + 0.5 + (2 * (2 * ↑r) - 2 - (4 * ↑r + 2) - 1) / 2) -/ ring_nf
  refine (parseval P G.pairS pairT c c).congr (fun _ _ => rfl) (sum_congr rfl fun k _ => sum_congr rfl fun j _ => congrArg _ ?_)
  --> k : ℕ;  x✝¹ : k ∈ range nS;  j : ℕ;  x✝ : j ∈ range nS
  --> ⊢ ∑ i ∈ range nA, ∑ q ∈ range nA, Numerics.gram (2 * r) t i q * (c i j k * c q j k) = form r t c j k
  simp only [form, Numerics.shortGram, add_sub_cancel_right]; /-> ⊢ … = ∑ x ∈ range nA, if extent t (j - 2) k ≤ x ∧ c x j k = 0 then 0 else c x j k * (Numerics.gram (2 * r) t x x * c x j k + 2 * ∑ x_1 ∈ range x, Numerics.gram (2 * r) t x x_1 * c x_1 j k) -/ exact P.half _ _

macro "expand" G:term "," h:term : tactic => `(tactic| (
  unfold Ev; try unfold aDiv
  try unfold tauA
  try unfold tauS
  try unfold tauT
  try unfold aLS
  try simp only [aF0, aF1, aF2]
  try unfold aD0 aD1
  simp (disch := first | assumption | decide | exact one_pos) only [aD2, aU, aV, EV_add, EV_sub, EV_mul, EV_apex, EV_lin, EV_T $G, EV_S $G, EV_A $G,
    EV_liftA $G, EV_liftS $G, EV_liftS' $G $h, EV_liftT $G, EV_M $G, ← At.eq_1]))

lemma int_mass (ht : t < 2) : HasI (fun x => x 0 ^ 2 * x 1 * At t 0 0 0 2 2 (x 0) (x 1) (x 2) ^ 2)
    (∑ k ∈ range nS, ∑ j ∈ range nS, Numerics.angular j k * form 1 t (aU t) j k) := by
  refine (G.int_form ht 1 (aU t)).congr (fun x hx => ?_) rfl
  --> x : V;  hx : x ∈ cube
  --> ⊢ x 0 ^ (4 * 1 + 2) * x 1 * (Ev t (aU t) (x 0) (x 1) (x 2) * Ev t (aU t) (x 0) (x 1) (x 2)) = …
  obtain ⟨⟨ha, -⟩, ⟨hs, -⟩, -⟩ := mem_cube.1 hx
  --> ha : 0 < x 0;  hs : 0 < x 1
  expand G, hs; rw [At_scale ha hs 2 2]; /-> ⊢ x 0 ^ (4 * 1 + 2) * x 1 * (x 1 ^ 2 * (x 2 ^ 0 * At t 0 0 0 0 0 (x 0) (x 1) (x 2)) * (x 1 ^ 2 * (x 2 ^ 0 * At t 0 0 0 0 0 (x 0) (x 1) (x 2)))) = x 0 ^ 2 * x 1 * (x 0 ^ 2 * x 1 ^ 2 * At t 0 0 0 0 0 (x 0) (x 1) (x 2)) ^ 2 -/ ring

omit G in def patchE (t : ℕ) : ℝ := dot t (aD0 t) (aF0 t) + dot t (aD1 t) (aF1 t) + dot t (aD2 t) (aF2 t)

lemma int_energy (ht : t < 2) : HasI (fun x => x 0 ^ 2 * x 1 * gradSquare (weight ·) t (sig t 1 0 0 0 0 0 1 1 (x 0) (x 1) (x 2))
    (sig t 0 1 0 0 0 0 1 1 (x 0) (x 1) (x 2)) (sig t 0 0 1 0 0 0 1 1 (x 0) (x 1) (x 2))) (patchE t) := by
  refine (((G.int_dot ht _ _).add (G.int_dot ht _ _)).add (G.int_dot ht _ _)).congr (fun x hx => ?_) (patchE.eq_1 t).symm
  --> x : V;  hx : x ∈ cube
  --> ⊢ x 0 ^ 4 * x 1 * (Ev t (aD0 t) (x 0) (x 1) (x 2) * Ev t (aF0 t) (x 0) (x 1) (x 2)) + x 0 ^ 4 * x 1 * (Ev t (aD1 t) (x 0) (x 1) (x 2) * Ev t (aF1 t) (x 0) (x 1) (x 2)) + x 0 ^ 4 * x 1 * (Ev t (aD2 t) (x 0) (x 1) (x 2) * Ev t (aF2 t) (x 0) (x 1) (x 2)) = …
  obtain ⟨⟨ha, -⟩, ⟨hs, -⟩, -⟩ := mem_cube.1 hx
  --> ha : 0 < x 0;  hs : 0 < x 1
  expand G, hs
  simp only [gradSquare, sig, At_scale ha hs 1 1, gA, gB, gC, Fin.val_zero, show weight (1 : Fin 3) = 4 from rfl, show weight (2 : Fin 3) = 4 from rfl]
  interval_cases t <;> push_cast <;> ring

/-! numerics.py skips the entries that are zero. -/
omit G in def mask (t d : ℕ) (c : Arr) : Arr := fun i j k => if extent t (j - d) k ≤ i then 0 else c i j k
omit G in def Supp (t d : ℕ) (c : Arr) : Prop := ∀ i j k, extent t (j - d) k ≤ i → c i j k = 0
omit G in lemma Supp.mask {d} (h : Supp t d c) : mask t d c = c := by ext i j k; /-> i j k : ℕ  ⊢ Good.mask t d c i j k = c i j k -/ exact ite_eq_right_iff.2 fun l => (h i j k l).symm
omit G in lemma Supp.opA (h : Supp t 2 c) : Supp t 2 (opA t c) := fun i j k l => by
  --> ⊢ Dot.opA t c i j k = 0
  have z (q) (hq : i ≤ q) := h q j k (l.trans hq)
  --> z : ∀ (q : ℕ), i ≤ q → c q j k = 0
  unfold Dot.opA; rw [z i le_rfl, sum_eq_zero fun _ _ => z _ (by omega), sum_eq_zero fun _ _ => z _ (by omega)]; /-> ⊢ alpha t i * 0 + 2 * node t i * (0 + 0) = 0 -/ simp
lemma antitone (t) : (∀ k, Antitone (extent t · k)) ∧ ∀ j, Antitone (extent t j) := by
  have this (j k) : extent t (j + 1) k ≤ extent t j k ∧ extent t j (k + 1) ≤ extent t j k := by
    by_cases h : t < 2 ∧ j < nS ∧ k < nS
    --> h : t < 2 ∧ j < nS ∧ k < nS
    · exact G.anti t h.1 j h.2.1 k h.2.2
    --> h : ¬(t < 2 ∧ j < nS ∧ k < nS)
    · constructor <;> rw [extent, if_neg (by omega)] <;> omega
  exact ⟨fun k => antitone_nat_of_succ_le fun j => (this j k).1, fun j => antitone_nat_of_succ_le fun k => (this j k).2⟩
lemma suppV (t w e) : Supp t 0 (aV t w e) := fun i j k l => by
  --> ⊢ aV t w e i j k = 0
  unfold aV opT; /-> ⊢ ∑ q ∈ range (min 5 (nS - k)), stencil w e 1 k (k + q) * Numerics.y t i j (k + q) = 0 -/ exact sum_eq_zero fun q _ => mul_eq_zero_of_right _ (if_pos (((G.antitone t).2 j (k.le_add_right q)).trans l))
lemma suppS (h : Supp t 0 c) (w e) (hw : w < 3) : Supp t 2 (opS w e c) := fun i j k l => by
  --> ⊢ opS w e c i j k = 0
  unfold opS; /-> ⊢ ∑ q ∈ range (min (2 * w + 3) (nS - (j - w))), stencil w e 0 j (j - w + q) * c i (j - w + q) k = 0 -/ exact sum_eq_zero fun q _ => mul_eq_zero_of_right _ (h _ _ _ (le_trans ((G.antitone t).1 k (by omega)) l))

omit G in def mV (t w e : ℕ) : Arr := mask t 0 (aV t w e)
omit G in def mS (t w e : ℕ) (c : Arr) : Arr := mask t 2 (opS w e (mask t 0 c))
omit G in def mU (t : ℕ) : Arr := mS t 2 0 (mV t 0 0)
omit G in def mD0 (t : ℕ) : Arr := fun i j k => opA t (mU t) i j k - mS t 2 1 (mV t 0 0) i j k
omit G in def mD1 (t : ℕ) : Arr := fun i j k => mS t 1 1 (mV t 0 0) i j k - mS t 1 0 (mV t 1 1) i j k
omit G in def mD2 (t : ℕ) : Arr := mS t 1 0 (mV t 0 1)
lemma mV_eq (t w e) : mV t w e = aV t w e := (G.suppV t w e).mask
lemma mS_eq (h : Supp t 0 c) (w e) (hw : w < 3) : mS t w e c = opS w e c := by rw [mS, h.mask, (G.suppS h w e hw).mask]
lemma unmask (t) : mU t = aU t ∧ mD0 t = aD0 t ∧ mD1 t = aD1 t ∧ mD2 t = aD2 t := by
  unfold mD0 mD1 mD2 mU
  --> ⊢ mS t 2 0 (mV t 0 0) = aU t ∧ (fun i j k => opA t (mS t 2 0 (mV t 0 0)) i j k - mS t 2 1 (mV t 0 0) i j k) = aD0 t ∧ (fun i j k => mS t 1 1 (mV t 0 0) i j k - mS t 1 0 (mV t 1 1) i j k) = aD1 t ∧ mS t 1 0 (mV t 0 1) = aD2 t
  simp (disch := decide) only [G.mV_eq, G.mS_eq (G.suppV _ _ _)]; /-> ⊢ opS 2 0 (aV t 0 0) = aU t ∧ (fun i j k => opA t (opS 2 0 (aV t 0 0)) i j k - opS 2 1 (aV t 0 0) i j k) = aD0 t ∧ (fun i j k => opS 1 1 (aV t 0 0) i j k - opS 1 0 (aV t 1 1) i j k) = aD1 t ∧ opS 1 0 (aV t 0 1) = aD2 t -/ exact ⟨rfl, rfl, rfl, rfl⟩
lemma suppD {i j k} (l : extent t (j - 2) k ≤ i) :
    aU t i j k = 0 ∧ opA t (aU t) i j k = 0 ∧ aD0 t i j k = 0 ∧ aD1 t i j k = 0 ∧ aD2 t i j k = 0 := by
  have z (w e w' e') (hw : w < 3) := G.suppS (G.suppV t w' e') w e hw i j k l
  --> z : ∀ (w e w' e' : ℕ), w < 3 → opS w e (aV t w' e') i j k = 0
  simp [aD0, aD1, aD2, aU, z, (G.suppS (G.suppV t 0 0) 2 0 (by decide)).opA i j k l]

lemma mass_eq : Numerics.mass = ∑ t ∈ range 2, ∑ k ∈ range nS, ∑ j ∈ range nS, Numerics.angular j k * form 1 t (aU t) j k := by
  rw [sum_comm]; simp only [← (G.unmask _).1]; /-> ⊢ Numerics.mass = ∑ x ∈ range nS, ∑ x_1 ∈ range 2, ∑ x_2 ∈ range nS, Numerics.angular x_2 x * form 1 x_1 (mU x_1) x_2 x -/ rfl
lemma energy_eq : Numerics.energy = ∑ t ∈ range 2, patchE t := by
  have this (k) : Numerics.energySlab k = ∑ t ∈ range 2, ∑ j ∈ range nS, Numerics.angular j k * ∑ i ∈ range nA,
      if extent t (j - 2) k ≤ i then 0 else Numerics.diagonal t i *
        (weight 0 * ((if t = 0 then mD0 t i j k else -mD0 t i j k) + mD1 t i j k + mD2 t i j k) ^ 2
          + 4 * (mD2 t i j k ^ 2 + ((if t = 0 then mD0 t i j k else -mD0 t i j k) - mD1 t i j k) ^ 2)) := rfl
  simp only [patchE, dot, ← sum_add_distrib, ← mul_add, Numerics.energy, this, G.unmask]; rw [sum_comm]
  refine sum_congr rfl fun t ht => sum_congr rfl fun k _ => sum_congr rfl fun j _ => congrArg _ (sum_congr rfl fun i _ => ?_)
  --> t : ℕ;  ht : t ∈ range 2;  k : ℕ;  x✝² : k ∈ range nS;  j : ℕ;  x✝¹ : j ∈ range nS;  i : ℕ
  --> x✝ : i ∈ range nA
  --> ⊢ (if extent t (j - 2) k ≤ i then 0 else Numerics.diagonal t i * (weight 0 * ((if t = 0 then aD0 t i j k else -aD0 t i j k) + aD1 t i j k + aD2 t i j k) ^ 2 + 4 * (aD2 t i j k ^ 2 + ((if t = 0 then aD0 t i j k else -aD0 t i j k) - aD1 t i j k) ^ 2))) = Numerics.diagonal t i * (aD0 t i j k * aF0 t i j k + aD1 t i j k * aF1 t i j k + aD2 t i j k * aF2 t i j k)
  by_cases l : extent t (j - 2) k ≤ i
  --> l : extent t (j - 2) k ≤ i
  · simp [l, G.suppD l]
  --> l : ¬extent t (j - 2) k ≤ i
  · rw [if_neg l]; rw [mem_range] at ht
    --> ht : t < 2
    --> ⊢ Numerics.diagonal t i * (weight 0 * ((if t = 0 then aD0 t i j k else -aD0 t i j k) + aD1 t i j k + aD2 t i j k) ^ 2 + 4 * (aD2 t i j k ^ 2 + ((if t = 0 then aD0 t i j k else -aD0 t i j k) - aD1 t i j k) ^ 2)) = Numerics.diagonal t i * (aD0 t i j k * aF0 t i j k + aD1 t i j k * aF1 t i j k + aD2 t i j k * aF2 t i j k)
    interval_cases t <;> simp only [aF0, aF1, aF2, lin, gA, gB, gC, one_ne_zero, ↓reduceIte] <;> push_cast <;> ring

lemma energy {u} (jet : Jets u) (r) : ∑ t ∈ range 2, onPatch t (dens (weight ·) r u u) = Numerics.energy - r * Numerics.mass := by
  rw [G.mass_eq, G.energy_eq, mul_sum, ← sum_sub_distrib]; refine sum_congr rfl fun t ht => ?_
  --> t : ℕ;  ht : t ∈ range 2
  --> ⊢ … = patchE t - r * ∑ k ∈ range nS, ∑ j ∈ range nS, Numerics.angular j k * form 1 t (aU t) j k
  rw [mem_range] at ht
  --> ht : t < 2
  refine (((G.int_energy ht).add ((G.int_mass ht).mul (-r))).congr (fun x hx => ?_) (by ring)).2
  --> x : V;  hx : x ∈ cube
  --> ⊢ x 0 ^ 2 * x 1 * gradSquare (fun x => weight ↑x) t (sig t 1 0 0 0 0 0 1 1 (x 0) (x 1) (x 2)) (sig t 0 1 0 0 0 0 1 1 (x 0) (x 1) (x 2)) (sig t 0 0 1 0 0 0 1 1 (x 0) (x 1) (x 2)) + -r * (x 0 ^ 2 * x 1 * At t 0 0 0 2 2 (x 0) (x 1) (x 2) ^ 2) = x 0 ^ 2 * x 1 * dens (fun x => weight ↑x) r u u (patch t (duffy (x 0) (x 1) (x 2)))
  simp only [dens, Fin.sum_univ_three, jet t ht _ (hx 0 trivial) _ (hx 1 trivial) _ (hx 2 trivial), gradSquare]; ring

open Numerics (gain crossWeight leakWeight mixedWeight squareWeight rho gamma)

omit G in def patchD (t : ℕ) : ℝ :=
  crossWeight * (dot t (tauA t) (opA t (aU t)) + dot t (tauS t) (opS 1 1 (aV t 0 0)) + dot t (tauT t) (aD2 t))
  + leakWeight * (dot t (tauA t) (tauA t) + dot t (tauS t) (tauS t) + dot t (tauT t) (tauT t)) + mixedWeight * dot t (aDiv t) (aU t)
  + squareWeight * ∑ k ∈ range nS, ∑ j ∈ range nS, Numerics.angular j k * form 0 t (aDiv t) j k

omit G in def slabOf (V : ℕ → ℕ → ℕ → Arr) (S : ℕ → ℕ → ℕ → Arr → Arr) (U D0 D1 D2 : ℕ → Arr) (k : ℕ) : ℝ :=
  let F0 (t) := lin gA (gB t) (gC t) (D0 t) (D1 t) (D2 t)
  let LS : Arr := fun i j k => lin (gB 0) gA (weight 0) (D0 0) (D1 0) (D2 0) i j k - F0 0 i j k
  let τA (t) := apex t (liftA (F0 0) (F0 1))
  let τS (t) := apex t (liftS' LS)
  let dv (t) : Arr := fun i j k => mask t 2 (fun i j k =>
    opA t (mask t 2 fun i j k => 2 * F0 t i j k - gA * (opA t (U t) i j k + U t i j k)) i j k
    + gA * (S t 2 2 (V t 0 0) i j k + opA t (U t) i j k - D0 t i j k + S t 0 2 (V t 0 0) i j k - S t 0 1 (V t 0 0) i j k)
    + 2 * (S t 0 1 (fun i j k => weight 0 * V t 0 1 i j k - gA * V t 1 1 i j k) i j k - gB t * S t 1 2 (V t 0 0) i j k
      - S t 1 1 (fun i j k => gC t * V t 0 1 i j k - gB t * V t 1 1 i j k) i j k)
    + S t 0 0 (fun i j k => gA * (aV t 2 2 i j k + aV t 0 2 i j k + 2 * V t 1 1 i j k) - 2 * weight 0 * (aV t 1 2 i j k + V t 0 1 i j k)) i j k) i j k
    - (alpha 0 0 + 1) * τA t i j k - β₀ * apex t (liftS LS) i j k
  ∑ t ∈ range 2, ∑ j ∈ range nS, Numerics.angular j k * (∑ i ∈ range nA, Numerics.diagonal t i *
    ((if 0 < i ∧ 1 < j ∧ 0 < k then 0 else τA t i j k * (crossWeight * opA t (U t) i j k + leakWeight * τA t i j k)
    + τS t i j k * (crossWeight * S t 1 1 (V t 0 0) i j k + leakWeight * τS t i j k)
    + tauT t i j k * (crossWeight * D2 t i j k + leakWeight * tauT t i j k)) + dv t i j k * (mixedWeight * U t i j k))
    + squareWeight * form 0 t (dv t) j k)

lemma defect_eq : ∑ k ∈ range nS, Numerics.defectSlab k = ∑ t ∈ range 2, patchD t := by
  have this (k) : Numerics.defectSlab k = ∑ t ∈ range 2, ∑ j ∈ range nS, Numerics.angular j k * (∑ i ∈ range nA, Numerics.diagonal t i *
      (tauA t i j k * (crossWeight * opA t (aU t) i j k + leakWeight * tauA t i j k)
      + tauS t i j k * (crossWeight * opS 1 1 (aV t 0 0) i j k + leakWeight * tauS t i j k)
      + tauT t i j k * (crossWeight * aD2 t i j k + leakWeight * tauT t i j k) + aDiv t i j k * (mixedWeight * aU t i j k))
      + squareWeight * form 0 t (aDiv t) j k) := by
    rw [show Numerics.defectSlab k = slabOf mV mS mU mD0 mD1 mD2 k from rfl, funext fun t => (G.unmask t).1, funext fun t => (G.unmask t).2.1,
      funext fun t => (G.unmask t).2.2.1, funext fun t => (G.unmask t).2.2.2, funext₃ G.mV_eq]
    --> ⊢ slabOf aV mS aU aD0 aD1 aD2 k = …
    unfold slabOf; extract_lets F0 LS τA τS dv
    --> F0 : ℕ → Arr;  LS : Arr;  τA τS dv : ℕ → Arr  ⊢ (long)
    have e (t) : dv t = aDiv t := by
      have z {i j k} (l : extent t (j - 0) k ≤ i) (w e) := G.suppV t w e i j k l
      --> z : ∀ {i j k : ℕ}, extent t (j - 0) k ≤ i → ∀ (w e : ℕ), aV t w e i j k = 0
      have s1 : Supp t 0 fun i j k => weight 0 * aV t 0 1 i j k - gA * aV t 1 1 i j k := fun i j k l => by simp [z l]
      have s2 : Supp t 0 fun i j k => gC t * aV t 0 1 i j k - gB t * aV t 1 1 i j k := fun i j k l => by simp [z l]
      have s3 : Supp t 0 fun i j k => gA * (aV t 2 2 i j k + aV t 0 2 i j k + 2 * aV t 1 1 i j k)
        - 2 * weight 0 * (aV t 1 2 i j k + aV t 0 1 i j k) := fun i j k l => by simp [z l]
      have s4 : Supp t 2 fun i j k => 2 * F0 t i j k - gA * (opA t (aU t) i j k + aU t i j k) := fun i j k l => by simp [F0, lin, G.suppD l]
      simp (disch := decide) only [dv, G.mS_eq (G.suppV _ _ _), G.mS_eq s1, G.mS_eq s2, G.mS_eq s3, s4.mask]
      rw [Supp.mask fun i j k l => by
        --> i j : ℕ;  l : extent t (j - 2) k ≤ i  ⊢ (long)
        have z {c} (h : Supp t 0 c) (w e) (hw : w < 3) := G.suppS h w e hw i j k l
        --> z : ∀ {c : Arr}, Supp t 0 c → ∀ (w e : ℕ), w < 3 → opS w e c i j k = 0  ⊢ (long)
        simp (disch := decide) only [z (G.suppV _ _ _), z s1, z s2, z s3, s4.opA i j k l, G.suppD l]; /-> ⊢ 0 + gA * (0 + 0 - 0 + 0 - 0) + 2 * (0 - gB t * 0 - 0) + 0 = 0 -/ simp]
      rfl
    simp only [e, G.mS_eq (G.suppV _ _ _) 1 1 (by decide)]
    refine sum_congr rfl fun t _ => sum_congr rfl fun j _ => congrArg _ (congrArg (· + _) (sum_congr rfl fun i _ =>
      congrArg _ (congrArg (· + _) (ite_eq_right_iff.2 fun ⟨hi, hj, hk⟩ => ?_))))
    --> t : ℕ;  x✝³ : t ∈ range 2;  j : ℕ;  x✝² : j ∈ range nS;  i : ℕ;  x✝¹ : i ∈ range nA
    --> x✝ : 0 < i ∧ 1 < j ∧ 0 < k;  hi : 0 < i;  hj : 1 < j;  hk : 0 < k
    --> ⊢ 0 = τA t i j k * (crossWeight * opA t (aU t) i j k + leakWeight * τA t i j k) + τS t i j k * (… + leakWeight * τS t i j k) + …
    simp [τA, τS, tauA, tauS, tauT, apex, liftA, liftS', liftT, Numerics.times, hi.ne', hj.ne', hk.ne', (one_pos.trans hj).ne']
  simp only [this]; rw [sum_comm]; refine sum_congr rfl fun t _ => ?_
  --> t : ℕ;  x✝ : t ∈ range 2  ⊢ (long)
  simp only [patchD, dot, ← sum_add_distrib, mul_sum (range nS)]
  refine sum_congr rfl fun k _ => sum_congr rfl fun j _ => ?_
  --> k : ℕ;  x✝¹ : k ∈ range nS;  j : ℕ;  x✝ : j ∈ range nS  ⊢ (long)
  rw [mul_add (Numerics.angular j k), mul_left_comm squareWeight]; congr 1
  simp only [← sum_add_distrib, mul_sum]; exact sum_congr rfl fun i _ => by ring

lemma defect {u} (jet : Jets u) (hw : ∀ k : Fin 3, 0 < weight k) (hγ : 0 < gamma) (φ) (hφ : Adm φ) (z : ℝ) :
    2 * z * ∑ t ∈ range 2, onPatch t (dens (weight ·) rho φ u) ≤
      z ^ 2 * ∑ t ∈ range 2, onPatch t (dens (weight ·) (-gamma) φ φ) + Numerics.defect := by
  let σ0 (t) := sig t gA (gB t) (gC t); let σ1 (t) := sig t (gB t) gA (weight 0); let σ2 (t) := sig t (gC t) (weight 0) gA
  let L (s θ : ℝ) := σ0 0 0 0 0 2 2 1 s θ + σ0 1 0 0 0 2 2 1 s θ
  let F (t) (a s θ : ℝ) := a * (σ0 t 0 0 0 2 2 a s θ - rad t 0 2 a 0 * (delta t * L s θ))
  let G0 (t) (a s θ : ℝ) := σ1 t 0 0 0 2 2 a s θ - s * σ0 t 0 0 0 2 2 a s θ
  let H0 (t) (a s θ : ℝ) := σ2 t 0 0 0 2 1 a s θ - θ * σ1 t 0 0 0 2 1 a s θ
  have key (t) (ht : t < 2) : 2 * z * onPatch t (dens (weight ·) rho φ u) ≤ z ^ 2 * onPatch t (dens (weight ·) (-gamma) φ φ) +
      ((1 - gain) ^ 2 * patchE t + rho ^ 2 / gamma * (∑ k ∈ range nS, ∑ j ∈ range nS, Numerics.angular j k * form 1 t (aU t) j k) + patchD t)
      + 2 * z * gain * I2 fun x y => F t 1 x y * φ (patch t (duffy 1 x y)) := by
    have d := G.int_dot ht
    --> d : ∀ (b c : Arr), HasI (fun x => x 0 ^ 4 * x 1 * (Ev t b (x 0) (x 1) (x 2) * Ev t c (x 0) (x 1) (x 2))) (dot t b c)
    refine patch_flux (w := (weight ·)) hw rfl rfl hγ gain ht (jet t ht) (F := F t) (G := fun a s θ => G0 t a s θ - psi 0 2 s 0 * (delta t * G0 t a 1 θ))
      (H := fun a s θ => H0 t a s θ - H0 t a s 1)
      (fun a s θ => (hasDerivAt_id' a).fun_mul ((G.sig_da ht).fun_sub ((fam_deriv (G.expA ht)).mul_const _)))
      (fun a s θ => (G.sig_ds.fun_sub ((hasDerivAt_id' s).fun_mul G.sig_ds)).fun_sub ((fam_deriv G.expS).mul_const _))
      (fun a s θ => (sig_dt.fun_sub ((hasDerivAt_id' θ).fun_mul sig_dt)).sub_const _)
      ((((G.int_energy ht).mul _).add ((G.int_mass ht).mul _)).add (((((((d _ _).add (d _ _)).add (d _ _)).mul _).add
        ((((d _ _).add (d _ _)).add (d _ _)).mul _)).add ((d _ _).mul _)).add ((G.int_form ht 0 _).mul _))) hφ z ?_
      (by simp [F]) (by simp [G0, σ1, sig, At, EV, mix, psi, fam_zero G.expS]) (by rintro rfl; simp [psi, fam_one G.orthS G.m0, delta]) (by simp) ?_
    · have c (t) (ht : t < 2) (x y z r e d p q) (hp : 1 ≤ p) (hq : 1 ≤ q) : Continuous fun X : ℝ × ℝ × ℝ => sig t x y z r e d p q X.1 X.2.1 X.2.2 := by
        have c (r e d) := G.cont ht r e d p q hp hq
        --> c : ∀ (r e d : ℕ), Continuous fun x => At t r e d p q x.1 x.2.1 x.2.2
        exact (((by fun_prop : Continuous fun X : ℝ × ℝ × ℝ => x * X.2.1).mul ((c ..).sub (c ..))).add (continuous_const.mul (c ..))).add
          ((by fun_prop : Continuous fun X : ℝ × ℝ × ℝ => z - y * X.2.2).mul (c ..))
      have c1 := G.cont ht
      --> c1 : ∀ (r e d p q : ℕ), 1 ≤ p → 1 ≤ q → Continuous fun x => At t r e d p q x.1 x.2.1 x.2.2  ⊢ (long)
      have c2 (r p) (hp : 1 ≤ p) := @fam_cont nA (muntz nA (node t)) _ r p 0 (G.expA ht) hp
      --> c2 : ∀ (r p : ℕ), 1 ≤ p → Continuous fun x => fam nA (alpha t) (muntz nA (node t)) r p x 0  ⊢ (long)
      have c3 (r p) (hp : 1 ≤ p) := @fam_cont nS (jac (2 * β₀ - 2)) _ r p 0 G.expS hp
      --> c3 : ∀ (r p : ℕ), 1 ≤ p → Continuous fun x => fam nS (fun i => β₀ + ↑i) (jac (2 * β₀ - 2)) r p x 0
      --> ⊢ (long)
      simp only [List.forall_mem_cons, F, L, G0, H0, σ0, σ1, σ2, rad, psi]
      refine ⟨?_, ?_, ?_, ?_, ?_, ?_, ?_, ?_, ?_, ?_, by simp⟩ <;> fun_prop (disch := omega)
    intro a s θ ha hs
    --> a s θ : ℝ;  ha : 0 < a;  hs : 0 < s  ⊢ (long)
    refine ⟨a * Ev t (tauA t) a s θ, a * Ev t (tauS t) a s θ, a * Ev t (tauT t) a s θ, Ev t (aDiv t) a s θ, ?_⟩
    have e1 : fam nA (alpha t) (muntz nA (node t)) (0 + 1) 1 a 0 = alpha t 0 * a * rad t 0 0 a 0 := by
      rw [fam_euler (G.orthA ht) (-0.5) (by simp [node]) G.n0, fam_scale ha]; /-> ⊢ alpha t 0 * (a ^ 1 * fam nA (alpha t) (muntz nA (node t)) 0 0 a 0) + ∑ j ∈ range 0, 2 * node t j * fam nA (alpha t) (muntz nA (node t)) 0 1 a j = alpha t 0 * a * rad t 0 0 a 0 -/ simp [rad, mul_assoc]
    have e2 : fam nS (fun j => β₀ + j) (jac (2 * β₀ - 2)) (0 + 1) 1 s 0 = β₀ * s * psi 0 0 s 0 := by
      rw [fam_euler G.orthS 1 (by simp) G.m0, fam_scale hs]; /-> ⊢ (β₀ + ↑0) * (s ^ 1 * fam nS (fun j => β₀ + ↑j) (jac (2 * β₀ - 2)) 0 0 s 0) + ∑ j ∈ range 0, 2 * (β₀ + ↑j - 1) * fam nS (fun j => β₀ + ↑j) (jac (2 * β₀ - 2)) 0 1 s j = β₀ * s * psi 0 0 s 0 -/ simp [psi, mul_assoc]
    have e3 : fam nA (alpha t) (muntz nA (node t)) 0 2 a 0 = a ^ 2 * rad t 0 0 a 0 := fam_scale ha 2
    have e4 : rad t 0 2 a 0 = a ^ 2 * rad t 0 0 a 0 := e3
    have e5 : psi 0 2 s 0 = s ^ 2 * psi 0 0 s 0 := fam_scale hs 2
    simp only [F, L, G0, H0, σ0, σ1, σ2, e1, e2, e3, e4, e5, Matrix.cons_val, Fin.val_zero]
    generalize gradSquare _ _ _ _ _ = E
    --> E : ℝ  ⊢ (long)
    simp only [sig, At_scale ha hs 1 1, At_scale ha hs 1 2, At_scale ha hs 2 1, At_scale ha hs 2 2, At_scale one_pos hs 2 2, At_scale ha one_pos 2 2]
    refine ⟨?_, ?_, ?_, ?_, ?_⟩
    iterate 4 (clear * - G hs ht; interval_cases t <;> expand G, hs <;> simp only [gA, gB, gC, delta, one_ne_zero, ↓reduceIte] <;> push_cast <;> ring)
    generalize Ev t (tauA t) a s θ = p, Ev t (tauS t) a s θ = q, Ev t (tauT t) a s θ = r, Ev t (aDiv t) a s θ = dv
    --> p q r dv : ℝ  ⊢ (long)
    expand G, hs; simp only [crossWeight, leakWeight, mixedWeight, squareWeight]; ring
  have cancel : (I2 fun x y => F 0 1 x y * φ (patch 0 (duffy 1 x y))) = -1 * I2 fun x y => F 1 1 x y * φ (patch 1 (duffy 1 x y)) := by
    rw [← I2_mul]; congr 1; ext x y
    --> x y : ℝ  ⊢ F 0 1 x y * φ (patch 0 (duffy 1 x y)) = -1 * (F 1 1 x y * φ (patch 1 (duffy 1 x y)))
    have : patch 0 (duffy 1 x y) = patch 1 (duffy 1 x y) := by ext i; /-> i : Fin 3  ⊢ patch 0 (duffy 1 x y) i = patch 1 (duffy 1 x y) i -/ fin_cases i <;> simp [patch, duffy] <;> ring
    simp [this, F, L, delta, rad, fam_one (G.orthA two_pos) G.n0]
  have f0 := key 0 two_pos; have f1 := key 1 one_lt_two
  --> f0 : 2 * z * onPatch 0 (dens (fun x => weight ↑x) rho φ u) ≤ z ^ 2 * onPatch 0 (dens (fun x => weight ↑x) (-gamma) φ φ) + ((1 - gain) ^ 2 * patchE 0 + rho ^ 2 / gamma * ∑ k ∈ range nS, ∑ j ∈ range nS, Numerics.angular j k * form 1 0 (aU 0) j k + patchD 0) + 2 * z * gain * I2 fun x y => F 0 1 x y * φ (patch 0 (duffy 1 x y))
  --> f1 : 2 * z * onPatch 1 (dens (fun x => weight ↑x) rho φ u) ≤ z ^ 2 * onPatch 1 (dens (fun x => weight ↑x) (-gamma) φ φ) + ((1 - gain) ^ 2 * patchE 1 + rho ^ 2 / gamma * ∑ k ∈ range nS, ∑ j ∈ range nS, Numerics.angular j k * form 1 1 (aU 1) j k + patchD 1) + 2 * z * gain * I2 fun x y => F 1 1 x y * φ (patch 1 (duffy 1 x y))
  rw [cancel] at f0
  --> f0 : … ≤ … + 2 * z * gain * (-1 * I2 fun x y => F 1 1 x y * φ (patch 1 (duffy 1 x y)))
  rw [Numerics.defect, G.defect_eq, G.energy_eq, G.mass_eq]
  --> ⊢ … ≤ … + ((1 - gain) ^ 2 * ∑ t ∈ range 2, patchE t + rho ^ 2 / gamma * ∑ t ∈ range 2, ∑ k ∈ range nS, ∑ j ∈ range nS, Numerics.angular j k * form 1 t (aU t) j k + ∑ t ∈ range 2, patchD t)
  simp only [sum_range_succ, sum_range_zero]; linarith

end Good
end Dot
end

/-! ## From the numerical facts to the bounds -/
namespace Dot
open Finset

theorem enclosure (F : Facts) : Claim Numerics.lower ∧ ¬Claim Numerics.upper := by
  have gap := (crouzeix_raviart F).2
  --> gap : Gap (fun x => Numerics.weight ↑x) Numerics.rho
  obtain ⟨-, -, -, -, -, -, -, -, ⟨n0, m1, β1⟩, α1, band, anti, join, wall, base, ⟨γ0, below, M0, pos⟩, ⟨upper, lower⟩, -⟩ := F
  --> n0 : 0 < Numerics.n;  m1 : 1 < Numerics.m;  β1 : 1 < Numerics.beta
  --> α1 : ∀ t < 2, ∀ i < Numerics.n, 1 < Numerics.alpha t i ∧ ∀ j < i, Numerics.alpha t j ≠ Numerics.alpha t i
  --> band : ∀ w < 3, ∀ e < 3, ∀ d < 2, ∀ p < Numerics.m, ∀ q < Numerics.m, d = 1 ∧ e < w ∨ (q - 4 ≤ p ∧ p < q - 4 + 7 ∧ p + 1 < Numerics.m ∧ if d = 0 then p - w ≤ q ∧ q < p - w + (2 * w + 3) else p ≤ q ∧ q < p + 5) ∨ Numerics.stencil w e d p q = 0
  --> anti : ∀ t < 2, ∀ j < Numerics.m, ∀ k < Numerics.m, Numerics.extent t (j + 1) k ≤ Numerics.extent t j k ∧ Numerics.extent t j (k + 1) ≤ Numerics.extent t j k
  --> join : ∀ j < Numerics.m, ∀ k < Numerics.m, ∑ i ∈ range Numerics.n, Numerics.y 0 i j k = ∑ i ∈ range Numerics.n, Numerics.y 1 i j k
  --> wall : ∀ q < Numerics.m, ∑ p ∈ range Numerics.m, Numerics.basis 1 p q * (-1) ^ p = 0
  --> base : ∀ j < Numerics.m, ∑ p ∈ range Numerics.m, Numerics.basis 0 p j = 0 ∨ ∀ i < Numerics.n, ∀ k < Numerics.m, Numerics.y 1 i j k = 0
  --> γ0 : 0 < Numerics.gamma;  below : Numerics.lower ≤ Numerics.rho;  M0 : 0 < Numerics.mass
  --> pos : 0 < Numerics.rho * Numerics.mass - Numerics.energy + Numerics.defect
  --> upper : 0 < Numerics.upperMargin;  lower : 0 < Numerics.lowerMargin
  have G : Good := ⟨n0, m1, β1, α1, band, anti, join, wall, base⟩
  obtain ⟨C, u, lip, symm, jet⟩ := G.trial
  --> C : NNReal;  u : V → ℝ;  lip : Lip C u;  symm : ∀ (g : D4), u ∘ ⇑(sym g) = u;  jet : Good.Jets u
  simp only [claim_weights]
  --> ⊢ ClaimV (fun x => Numerics.weight ↑x) Numerics.lower ∧ ¬ClaimV (fun x => Numerics.weight ↑x) Numerics.upper
  exact bounds gap rfl lip symm (G.energy jet) (G.defect jet (weight_pos ·) γ0)
    ((div_lt_iff₀ M0).1 (sub_pos.1 upper)) below pos (by linarith [(lt_div_iff₀ pos).1 (sub_pos.1 lower)])

end Dot

theorem main : Facts → Claim (136.999475841853868685766999846033419831109860055463967055663797533118857222440522202079396174181090504347014296992199993945933804714094896925361879302447614610097137051249586584979861832123767132580057697127367235167463080358834655037140956784695782589463910555939973169) ∧ ¬Claim (136.999475841853868685766999846033419831109860055463967055663797533118857222440522202079396174181090504347014296992199993945933804714094896925361879302447614610097137051249586584979861832123767132580057697127367235167463080358834655037140956784695782589463910555940183830) :=
  Dot.enclosure
```
